# The length of BeO under a load: bounds proved in Lean

## Problem

I want rigorous lower and upper bounds on the distance, in bohr, between an atom of oxygen and one of beryllium whose nuclei are pushed together by a constant force of 160 hartree per bohr. That is the t > 0 that minimises E(t) + 160 t, where E(t) is the neutral pair's ground-state energy at the distance t. The Hamiltonian is the nonrelativistic Coulomb one, with point nuclei clamped at each geometry, and the energy includes their repulsion.

## Result

The exact value is between 0.32015309 and 0.45953342. The bounds differ by 30% of the upper one.

## The claim in Lean 4

```lean
import Mathlib

open MeasureTheory

abbrev Space := EuclideanSpace ℝ (Fin 3)

/-- `N` quantum particles: their masses, their potential energy, and a condition on their wave function. -/
structure Particles (N : ℕ) where
  mass : Fin N → ℝ
  potential : (Fin N → Space) → ℝ
  Allowed : ((Fin N → Space) → ℝ) → Prop

def Particles.IsState {N : ℕ} (S : Particles N) (ψ : (Fin N → Space) → ℝ) : Prop :=
  ContDiff ℝ (⊤ : ℕ∞) ψ ∧ HasCompactSupport ψ ∧ S.Allowed ψ ∧ ∫ x, ψ x ^ 2 = 1

noncomputable def kinetic {N : ℕ} (mass : Fin N → ℝ) (ψ : (Fin N → Space) → ℝ)
    (x : Fin N → Space) : ℝ :=
  ∑ i, ∑ k, fderiv ℝ ψ x (Pi.single i (EuclideanSpace.single k 1)) ^ 2 / (2 * mass i)

noncomputable def Particles.energy {N : ℕ} (S : Particles N) (ψ : (Fin N → Space) → ℝ) : ℝ :=
  ∫ x, (kinetic S.mass ψ x + S.potential x * ψ x ^ 2)

noncomputable def Particles.groundEnergy {N : ℕ} (S : Particles N) : ℝ :=
  sInf (S.energy '' {ψ | S.IsState ψ})

/-- The Pauli principle for electrons, of which the first `up` have spin up and the rest spin down. -/
def Pauli {N : ℕ} (up : ℕ) (ψ : (Fin N → Space) → ℝ) : Prop :=
  ∀ i j : Fin N, i ≠ j → (i.val < up ↔ j.val < up) → ∀ x, ψ (x ∘ Equiv.swap i j) = -ψ x

/-- The Coulomb energy of electrons at `x`, among nuclei given as (charge, position). -/
noncomputable def coulomb {N : ℕ} (nuclei : List (ℝ × Space)) (x : Fin N → Space) : ℝ :=
  ∑ i, ((∑ j ∈ Finset.Iio i, 1 / ‖x i - x j‖) - (nuclei.map fun n => n.1 / ‖x i - n.2‖).sum)

/-- The Coulomb repulsion of the nuclei, with each pair counted once. -/
noncomputable def nuclearRepulsion : List (ℝ × Space) → ℝ
  | [] => 0
  | n :: rest => (rest.map fun m => n.1 * m.1 / ‖n.2 - m.2‖).sum + nuclearRepulsion rest

/-- `N` electrons, `up` of them with spin up, among fixed nuclei. -/
noncomputable def molecule (N up : ℕ) (nuclei : List (ℝ × Space)) : Particles N where
  mass _ := 1
  potential x := coulomb nuclei x + nuclearRepulsion nuclei
  Allowed := Pauli up

/-- The same particles, with a further condition on their wave function. -/
def Particles.restrict {N : ℕ} (S : Particles N) (P : ((Fin N → Space) → ℝ) → Prop) : Particles N :=
  { S with Allowed := fun ψ => S.Allowed ψ ∧ P ψ }

/-- The same particles, with `V` added to their potential energy. -/
def Particles.perturb {N : ℕ} (S : Particles N) (V : (Fin N → Space) → ℝ) : Particles N :=
  { S with potential := fun x => S.potential x + V x }

/-- The energy levels, by the min-max principle. They are counted from 0, with multiplicity. -/
noncomputable def Particles.level {N : ℕ} (S : Particles N) (k : ℕ) : ℝ :=
  sInf {E | ∃ ψ : Fin (k + 1) → (Fin N → Space) → ℝ, ∀ c : Fin (k + 1) → ℝ, ∑ a, c a ^ 2 = 1 →
    S.IsState (∑ a, c a • ψ a) ∧ S.energy (∑ a, c a • ψ a) ≤ E}

noncomputable def mean {N : ℕ} (f ψ : (Fin N → Space) → ℝ) : ℝ :=
  ∫ x, f x * ψ x ^ 2

/-- The value of `A` in the ground state, or its least value if there are several: the lower limit of
`A ψ` as the energy of `ψ` tends to the lowest. -/
noncomputable def Particles.groundValue {N : ℕ} (S : Particles N) (A : ((Fin N → Space) → ℝ) → ℝ) : ℝ :=
  sSup {a | ∃ ε > 0, ∀ ψ, S.IsState ψ → S.energy ψ ≤ S.groundEnergy + ε → a ≤ A ψ}

/-- The point of `D` where `f` is lowest, or the least such point if there are several: the lower limit
of `t` as `f t` tends to its infimum. -/
noncomputable def minimiser (f : ℝ → ℝ) (D : Set ℝ) : ℝ :=
  sSup {a | ∃ ε > 0, ∀ t ∈ D, f t ≤ sInf (f '' D) + ε → a ≤ t}

noncomputable def curve (t : ℝ) : ℝ :=
  (molecule 12 6 [(8, !₂[0, 0, 0]), (4, !₂[0, 0, t])]).groundEnergy

noncomputable def quantity : ℝ :=
  minimiser (fun t => curve t + 160 * t) (Set.Ioi 0)

def Claim (bound : ℝ) : Prop :=
  bound ≤ quantity
```

## Numerical facts

These assertions were checked in ball arithmetic. The proof assumes them, as the proposition `Facts` about exact real numbers, with their definitions in the namespace `Numerics`. A body of `...` stands for an array in the certificate.

```python
bits = 128
# ---------- a Slater determinant of Gaussians ----------
def nb() -> Nat: ...
def bv(i: Nat) -> Real: ...
def bc(i: Nat, k: Nat) -> Real: ...
def orb(a: Nat, i: Nat) -> Real: ...
def UB() -> Real: ...
def gs(v: Real, d: Real) -> Real:
    return exp(-d / v) / sqrt(pi * v) ** 3
def kk(v: Real, d: Real) -> Real:
    return 2 / sqrt(pi * v) * boys(0, d / v)
def dd(i: Nat, j: Nat) -> Real:
    return sum((bc(i, k) - bc(j, k)) ** 2 for k in range(3))
@table(nb(), nb())
def ov(i: Nat, j: Nat) -> Real:
    return gs(bv(i) + bv(j), dd(i, j))
@table(nb(), nb())
def pv(i: Nat, j: Nat) -> Real:
    return bv(i) * bv(j) / (bv(i) + bv(j))
@table(nb(), nb(), 3)
def pc(i: Nat, j: Nat, k: Nat) -> Real:
    return (bv(j) * bc(i, k) + bv(i) * bc(j, k)) / (bv(i) + bv(j))
def kin(i: Nat, j: Nat) -> Real:
    return ov(i, j) * sum(1 / (bv(i) + bv(j)) - 2 * (bc(i, k) - bc(j, k)) ** 2 / (bv(i) + bv(j)) ** 2 for k in range(3))
def nuc(z: Real, i: Nat, j: Nat) -> Real:
    return ov(i, j) * kk(pv(i, j), pc(i, j, 0) ** 2 + pc(i, j, 1) ** 2 + (pc(i, j, 2) - z) ** 2)
def eri(i: Nat, j: Nat, k: Nat, l: Nat) -> Real:
    return ov(i, j) * ov(k, l) * kk(pv(i, j) + pv(k, l), sum((pc(i, j, m) - pc(k, l, m)) ** 2 for m in range(3)))
@table(6, nb())
def og(a: Nat, i: Nat) -> Real:
    return orb(a, i) - sum((sum(og(b, k) * orb(a, l) * ov(k, l) for k in range(nb()) for l in range(nb())) / sum(og(b, k) * og(b, l) * ov(k, l) for k in range(nb()) for l in range(nb())) * og(b, i)) for b in range(a))
@table(6)
def on(a: Nat) -> Real:
    return sum(og(a, k) * og(a, l) * ov(k, l) for k in range(nb()) for l in range(nb()))
def oc(a: Nat, i: Nat) -> Real:
    return og(a, i) / sqrt(on(a))
@table(nb(), nb())
def dm(i: Nat, j: Nat) -> Real:
    return sum(oc(a, i) * oc(a, j) for a in range(6))
assert all(0 < bv(i) for i in range(nb())) and all(0 < on(a) for a in range(6)) and show(
    2 * sum(dm(i, j) * (kin(i, j) - 8 * nuc(0, i, j) - 4 * nuc(0.375, i, j)) for i in range(nb()) for j in range(nb()))
    + sum((2 * dm(i, j) * dm(k, l) - dm(i, l) * dm(j, k)) * eri(i, j, k, l) for i in range(nb()) for j in range(nb()) for k in range(nb()) for l in range(nb()))
    + 32 / 0.375 + 60) < UB()

# ---------- deformations g (s = 0: trial deformation, s = 1: metric for the repulsion) ----------
def nk() -> Nat: ...
def Lam(g: Nat) -> Real: ...
def sa(g: Nat, s: Nat) -> Real: ...
def sd(g: Nat) -> Real: ...
def so(g: Nat, s: Nat) -> Real: ...
def sl(g: Nat, s: Nat) -> Real: ...
def cf(g: Nat, s: Nat, k: Nat) -> Real: ...
def zc(k: Nat) -> Real: ...
def zw(k: Nat) -> Real: ...
def mp(g: Nat, s: Nat, z: Real) -> Real:
    return so(g, s) + sl(g, s) * z + sum(cf(g, s, k) * zw(k) * arctan((z - zc(k)) / zw(k)) for k in range(nk()))
def lz(k: Nat, z: Real) -> Real:
    return 1 / (1 + ((z - zc(k)) / zw(k)) ** 2)

# ---------- certificates c ----------
def nc() -> Nat: ...
def mz() -> Nat: ...
def mm() -> Nat: ...
def mr() -> Nat: ...
def nq() -> Nat: ...
def geo(c: Nat) -> Nat: ...
def nr(c: Nat) -> Nat: ...
def nt(c: Nat) -> Nat: ...
def gap(c: Nat) -> Real: ...
def nz(c: Nat) -> Nat: ...
def ns(c: Nat) -> Nat: ...
def off(c: Nat) -> Nat: ...
def tt(c: Nat) -> Real: ...
def mu(c: Nat) -> Real: ...
def ro(c: Nat) -> Real: ...
def lb(c: Nat) -> Real: ...
def far(c: Nat) -> Real: ...
def rr(c: Nat, i: Nat) -> Real: ...
def zz(c: Nat, j: Nat) -> Real: ...
def cz(c: Nat, j: Nat) -> Real: ...
def fl(c: Nat, j: Nat) -> Real: ...
def qq(c: Nat, k: Nat) -> Real: ...
def qc(c: Nat, k: Nat) -> Real: ...
def qv(c: Nat, k: Nat) -> Real: ...
def eta0(n: Nat) -> Real: ...
def ve0(n: Nat) -> Real: ...
def si0(n: Nat) -> Nat: ...
def sv(n: Nat) -> Real:
    return 1.04 ** n / 10000
def eta(c: Nat, i: Nat, j: Nat) -> Real:
    return eta0(off(c) + j * nt(c) + i)
def ve(c: Nat, i: Nat, j: Nat) -> Real:
    return ve0(off(c) + j * nt(c) + i)
def si(c: Nat, i: Nat, j: Nat) -> Nat:
    return si0(off(c) + j * nt(c) + i)
def ck(c: Nat, b: Real) -> Real:
    return (1 + Lam(geo(c)) - Lam(geo(c)) / b ** 2) / 2 - 48 * (1 + Lam(geo(c))) * tt(c) * ro(c)
@table(nc())
def cr(c: Nat) -> Real:
    return ck(c, sa(geo(c), 0))
def rs(c: Nat, i: Nat, p: Nat) -> Real:
    return rr(c, i) + (rr(c, i + 1) - rr(c, i)) * p / ns(c)
def zs(c: Nat, j: Nat, p: Nat) -> Real:
    return zz(c, j) + (zz(c, j + 1) - zz(c, j)) * p / ns(c)
def zm(c: Nat, j: Nat, p: Nat) -> Real:
    return (zs(c, j, p) + zs(c, j, p + 1)) / 2
def zh(c: Nat, j: Nat, p: Nat) -> Real:
    return (zs(c, j, p + 1) - zs(c, j, p)) / 2
def ll(c: Nat, j: Nat, p: Nat, k: Nat) -> Real:
    return lz(k, zm(c, j, p)) if j < nz(c) else 0
def le(c: Nat, j: Nat, p: Nat, k: Nat) -> Real:
    return lz(k, zm(c, j, p)) * (zh(c, j, p) / zw(k)) * (1 + zh(c, j, p) / zw(k)) if j < nz(c) else 0.000001
def bm(c: Nat, s: Nat, j: Nat, p: Nat) -> Real:
    return sl(geo(c), s) + sum(cf(geo(c), s, k) * ll(c, j, p, k) for k in range(nk()))
def be(c: Nat, s: Nat, j: Nat, p: Nat) -> Real:
    return sum(abs(cf(geo(c), s, k)) * le(c, j, p, k) for k in range(nk()))
def blo(c: Nat, s: Nat, j: Nat, p: Nat) -> Real:
    return bm(c, s, j, p) - be(c, s, j, p)
def b2(c: Nat, j: Nat, p: Nat) -> Real:
    return sum((cf(geo(c), 0, k) * (6 * ll(c, j, p, k) ** 2 - 8 * ll(c, j, p, k) ** 3) + abs(cf(geo(c), 0, k)) * (12 * (ll(c, j, p, k) + le(c, j, p, k)) * le(c, j, p, k))) / zw(k) ** 2 for k in range(nk()))
@table(nc(), mz(), mm())
def ql(c: Nat, j: Nat, p: Nat) -> Real:
    return -Lam(geo(c)) / 4 * max(b2(c, j, p) / blo(c, 0, j, p) ** 3, b2(c, j, p) / (bm(c, 0, j, p) + be(c, 0, j, p)) ** 3)
@table(nc(), 2, mz(), mm())
def de(c: Nat, s: Nat, j: Nat, p: Nat) -> Real:
    return (abs(bm(c, s, j, p) - 1) + be(c, s, j, p)) * zh(c, j, p)
def nzb(d: Real, e: Real, y: Real, h: Real) -> Real:
    return d * (2 * y + d) + e * (2 * abs(y) + 2 * h + 2 * abs(d) + e) + 2 * abs(d) * h + 0.00000000000000000001
@table(nc(), mz(), mm(), 2)
def nn(c: Nat, j: Nat, p: Nat, n: Nat) -> Real:
    return nzb(mp(geo(c), 0, zm(c, j, p)) - n * sd(geo(c)) - (zm(c, j, p) - n), de(c, 0, j, p), zm(c, j, p) - n, zh(c, j, p))
@table(nc(), mz(), mm(), 2)
def ylo(c: Nat, j: Nat, p: Nat, n: Nat) -> Real:
    return max(abs(zm(c, j, p) - n) - zh(c, j, p), 0) ** 2 + ro(c) ** 2
@table(nc(), mz(), mm(), 2)
def yhi(c: Nat, j: Nat, p: Nat, n: Nat) -> Real:
    return (abs(zm(c, j, p) - n) + zh(c, j, p)) ** 2 + ro(c) ** 2
@table(nc(), mz(), mm())
def gm(c: Nat, j: Nat, p: Nat) -> Real:
    return mp(geo(c), 1, zm(c, j, p))
@table(nc(), mz(), mm(), nq())
def gu(c: Nat, j: Nat, p: Nat, k: Nat) -> Real:
    return (abs(gm(c, j, p) - qc(c, k)) + de(c, 1, j, p) + zh(c, j, p)) ** 2
def cl(m: Real, m1: Real, lo: Real, hi: Real, n: Real) -> Real:
    return m / sqrt(hi + n) - m / sqrt(hi) - 1 / sqrt(lo) if n < 0 else m / sqrt(lo + n) - m1 / sqrt(lo)
@table(nc(), mr(), mm())
def rn(c: Nat, i: Nat, p: Nat) -> Real:
    return max((sa(geo(c), 0) ** 2 - 1) * rs(c, i, p) ** 2, (sa(geo(c), 0) ** 2 - 1) * rs(c, i, p + 1) ** 2)
def k1(v: Real, d: Real) -> Real:
    return 2 / sqrt(pi * v) * boys(1, d / v) / v
def ms(c: Nat, i: Nat, j: Nat) -> Real:
    return (rr(c, i + 1) ** 2 - rr(c, i) ** 2) / 2 * (zz(c, j + 1) - zz(c, j))
def er(c: Nat, i: Nat, j: Nat) -> Real:
    return cr(c) - eta(c, i, j) * (rr(c, i + 1) - rr(c, i)) ** 2 / 6
def ez(c: Nat, i: Nat, j: Nat) -> Real:
    return cz(c, j) - eta(c, i, j) * (zz(c, j + 1) - zz(c, j)) ** 2 / 6
@table(nc(), mr(), mm())
def r2(c: Nat, i: Nat, p: Nat) -> Real:
    return rs(c, i, p) ** 2
@table(nc(), mr(), mm())
def rm(c: Nat, i: Nat, p: Nat) -> Real:
    return (rs(c, i, p + 1) ** 2 - rs(c, i, p) ** 2) / 2
def hb(c: Nat, i: Nat, j: Nat) -> Real:
    return ns(c) * ((rr(c, i + 1) ** 2 - rr(c, i) ** 2) / 2) / (ve(c, i, j) + eta(c, i, j))
def pinv(m: Real, x: Real, b: Real) -> Real:
    return m / x if 0 < x else b
def d0(c: Nat, i: Nat, j: Nat, k: Nat) -> Real:
    return sa(geo(c), 1) ** 2 * r2(c, i, ns(c) // 2) + gu(c, j, ns(c) // 2, k)
def bet(c: Nat, i: Nat, j: Nat, k: Nat) -> Real:
    return qq(c, k) * k1(sv(si(c, i, j)) + qv(c, k), d0(c, i, j, k))
def hs(c: Nat, i: Nat, j: Nat) -> Real:
    @table(nq())
    def b(k: Nat) -> Real:
        return bet(c, i, j, k)
    w = sum(qq(c, k) * kk(sv(si(c, i, j)) + qv(c, k), d0(c, i, j, k)) + b(k) * d0(c, i, j, k) for k in range(nq())) - kk(2 * sv(si(c, i, j)), 0) / 2
    @table(ns(c))
    def zp(p: Nat) -> Real:
        return eta(c, i, j) + (ql(c, j, p) if i < nr(c) else 0) - mu(c) + tt(c) * (w - sum(b(k) * gu(c, j, p, k) for k in range(nq())))
    bs = tt(c) * sum(b(k) for k in range(nq())) * sa(geo(c), 1) ** 2
    @table(ns(c))
    def rp(q: Nat) -> Real:
        return bs * r2(c, i, q + 1)
    m = Lam(geo(c))
    m1 = 1 + m
    t8 = 8 * tt(c)
    t4 = 4 * tt(c)
    big = hb(c, i, j)
    return sum(pinv(rm(c, i, q), zp(p) - rp(q)
        + t8 * cl(m, m1, r2(c, i, q) + ylo(c, j, p, 0), r2(c, i, q + 1) + yhi(c, j, p, 0), rn(c, i, q) + nn(c, j, p, 0))
        + t4 * cl(m, m1, r2(c, i, q) + ylo(c, j, p, 1), r2(c, i, q + 1) + yhi(c, j, p, 1), rn(c, i, q) + nn(c, j, p, 1)), big)
        for q in range(ns(c)) for p in range(ns(c)))

# scalar conditions
assert all(0 < zw(k) for k in range(nk())) and all(
    0 <= Lam(geo(c)) and 0 < sa(geo(c), 0) and 0 < sa(geo(c), 1) and 0 < sd(geo(c))
    and Lam(geo(c)) / sa(geo(c), 0) + 1 / sa(geo(c), 1) <= 1 + Lam(geo(c))
    and 0 < tt(c) and 0 < ro(c) and 0 < ns(c) and 0 < nr(c) and nr(c) <= nt(c) and 0 < nz(c) and 0 < cr(c)
    and rr(c, 0) == 0 and all(rr(c, i) < rr(c, i + 1) for i in range(nt(c))) and all(zz(c, j) < zz(c, j + 1) for j in range(nz(c)))
    and 0 < far(c) and far(c) <= rr(c, nt(c)) and zz(c, 0) <= -far(c) and far(c) + 1 <= zz(c, nz(c))
    and all(abs(zc(k)) + 1000 * zw(k) <= far(c) for k in range(nk()))
    and all(0 <= qq(c, k) and 0 < qv(c, k) for k in range(nq()))
    and gap(c) <= -mu(c) - tt(c) * (12 * (1 + Lam(geo(c))) / far(c) + kk(2 * sv(999), 0) / 2)
    and 0 <= ql(c, nz(c), 0) + gap(c) and fl(c, 0) == 0 and fl(c, nz(c)) == 0
    for c in range(nc()))
# conditions along the axis
assert all(0.5 <= blo(c, 0, j, p) and 0 < blo(c, 1, j, p) and 0 < cz(c, j) and cz(c, j) <= ck(c, blo(c, 0, j, p))
    and Lam(geo(c)) / blo(c, 0, j, p) + 1 / blo(c, 1, j, p) <= 1 + Lam(geo(c))
    for c in range(nc()) for j in range(nz(c) + 1) for p in range(ns(c)))
assert all((fl(c, j + 1) - fl(c, j)) / (zz(c, j + 1) - zz(c, j)) + max(fl(c, j) ** 2, fl(c, j + 1) ** 2) / cz(c, j) <= ql(c, j, p) + gap(c)
    for c in range(nc()) for j in range(nz(c)) for p in range(ns(c)))

# ---------- the discrete operator, for angular momenta m = 0, 1, 2 ----------
def hm(a: Real, b: Real) -> Real:
    return a * b / (a + b)
def kL(c: Nat, i: Nat, j: Nat) -> Real:
    return er(c, i, j) * (zz(c, j + 1) - zz(c, j)) * (3 * rr(c, i) * (rr(c, i) + rr(c, i + 1)) / ((rr(c, i + 1) - rr(c, i)) * (rr(c, i) + 2 * rr(c, i + 1))))
def kR(c: Nat, i: Nat, j: Nat) -> Real:
    return er(c, i, j) * (zz(c, j + 1) - zz(c, j)) * (3 * rr(c, i + 1) * (rr(c, i) + rr(c, i + 1)) / ((rr(c, i + 1) - rr(c, i)) * (2 * rr(c, i) + rr(c, i + 1))))
def kZ(c: Nat, i: Nat, j: Nat) -> Real:
    return ez(c, i, j) * ((rr(c, i + 1) ** 2 - rr(c, i) ** 2) / 2) * (2 / (zz(c, j + 1) - zz(c, j)))
def kr(c: Nat, i: Nat, j: Nat) -> Real:
    return hm(kR(c, i - 1, j), kL(c, i, j))
def kz(c: Nat, i: Nat, j: Nat) -> Real:
    return hm(kZ(c, i, j - 1), kZ(c, i, j))
def ang(c: Nat, i: Nat, j: Nat) -> Real:
    return cr(c) * (2 * ms(c, i, j) / (rr(c, i) ** 2 + rr(c, i + 1) ** 2))
def dg(c: Nat, m: Nat, i: Nat, j: Nat) -> Real:
    return ve(c, i, j) * ms(c, i, j) + real(m) ** 2 * ang(c, i, j)
def rk(c: Nat, m: Nat) -> Nat: ...
def po(c: Nat, m: Nat) -> Nat: ...
def yo(c: Nat, m: Nat) -> Nat: ...
def ng(c: Nat) -> Nat: ...
def hg(c: Nat, i: Nat) -> Nat: ...
def hw(c: Nat, i: Nat, a: Nat) -> Real: ...
def ph0(n: Nat) -> Real: ...
def y0(n: Nat) -> Real: ...
def lr(c: Nat, m: Nat, a: Nat) -> Nat: ...
def lv(c: Nat, m: Nat, a: Nat, i: Nat) -> Real: ...
def ph(c: Nat, m: Nat, a: Nat, i: Nat, j: Nat) -> Real:
    return ph0(po(c, m) + (a * nz(c) + j) * nr(c) + i)
def tri(a: Nat, b: Nat) -> Nat:
    return max(a, b) * (max(a, b) + 1) // 2 + min(a, b)
def yy(c: Nat, m: Nat, j: Nat, i: Nat, k: Nat) -> Real:
    return sum(hw(c, i, a) * sum(hw(c, k, b) * y0(yo(c, m) + j * ng(c) + tri(hg(c, i) + a, hg(c, k) + b)) for b in range(2)) for a in range(2)) if 0 < j and j < nz(c) else 0
def lw(c: Nat, m: Nat, a: Nat, j: Nat, i: Nat) -> Real:
    return lv(c, m, a, i) if j == lr(c, m, a) else 0
def en(c: Nat, m: Nat, j: Nat, i: Nat, k: Nat) -> Real:
    return ((yy(c, m, j, i, k) + (kz(c, i, j) if i == k else 0) if k < nr(c) else (-2 * kz(c, i, j) if i == k - nr(c) else 0)) if i < nr(c) else
        (0 if k < nr(c) else (kz(c, i - nr(c), j) + dg(c, m, i - nr(c), j) + kr(c, i - nr(c), j) + (kr(c, i - nr(c) + 1, j) if i - nr(c) + 1 < nr(c) else 0) if i == k else 0)
        + (-2 * kr(c, i - nr(c), j) if i - nr(c) - 1 == k - nr(c) else 0) - yy(c, m, j + 1, i - nr(c), k - nr(c))))
def ap(c: Nat, m: Nat, a: Nat, i: Nat, j: Nat) -> Real:
    return (dg(c, m, i, j) * ph(c, m, a, i, j)
        + (kr(c, i, j) * (ph(c, m, a, i, j) - ph(c, m, a, i - 1, j)) - (kr(c, i + 1, j) * (ph(c, m, a, i + 1, j) - ph(c, m, a, i, j)) if i + 1 < nr(c) else 0))
        + (kz(c, i, j) * (ph(c, m, a, i, j) - ph(c, m, a, i, j - 1)) - (kz(c, i, j + 1) * (ph(c, m, a, i, j + 1) - ph(c, m, a, i, j)) if j + 1 < nz(c) else 0)))
def tr(c: Nat, m: Nat) -> Real:
    return sum(ap(c, m, a, i, j) ** 2 / ms(c, i, j) for a in range(rk(c, m)) for i in range(nr(c)) for j in range(nz(c)))
def se(c: Nat) -> Real:
    return sum(qq(c, k) * qq(c, l) * kk(qv(c, k) + qv(c, l), (qc(c, k) - qc(c, l)) ** 2) for k in range(nq()) for l in range(nq())) / 2
assert all(rk(c, 2) == 0 and lb(c) <= 12 * mu(c) - tt(c) * se(c) - 2 * (tr(c, 0) + 2 * tr(c, 1)) for c in range(nc()))
assert all(psd(rk(c, m), lambda a, b: -sum(ap(c, m, a, i, j) * ph(c, m, b, i, j) for i in range(nr(c)) for j in range(nz(c))) - (1 if a == b else 0))
    for c in range(nc()) for m in range(3))
assert all(nz(c) <= j or psd(nr(c) + nr(c), lambda i, k: en(c, m, j, i, k) + sum((lw(c, m, a, j, i) * lw(c, m, a, j, k) if j == lr(c, m, a) else 0) for a in range(rk(c, m))))
    for j in range(mz()) for c in range(nc()) for m in range(3)) and all(nz(c) <= mz() for c in range(nc()))
# the cells
assert all(nz(c) <= j or all(si(c, i, j) < 1000 and 0 < ve(c, i, j) + eta(c, i, j) and hs(c, i, j) < hb(c, i, j)
    and (0 <= eta(c, i, j) and 0 < er(c, i, j) and 0 < ez(c, i, j) if i < nr(c) else eta(c, i, j) <= -gap(c)) for i in range(nt(c)))
    for j in range(mz()) for c in range(nc()))

# ---------- excluded distances ----------
def al(c: Nat) -> Real:
    return 160 * (1 + Lam(geo(c)) - Lam(geo(c)) * sd(geo(c)))
def bt(c: Nat) -> Real:
    return 32 * (1 + Lam(geo(c)) - Lam(geo(c)) / sd(geo(c)))
def bern(c: Nat, x: Real, y: Real, z: Real, f: Real) -> Real:
    return al(c) * x * y * z - (UB() + 0.00001) * (x * y + y * z + x * z) / 3 + bt(c) * (x + y + z) / 3 + f
def seg(c: Nat) -> Real:
    return min(min(bern(c, tt(c), tt(c), tt(c), lb(c)), bern(c, tt(c), tt(c), tt(c + 1), (2 * lb(c) + lb(c + 1)) / 3)),
        min(bern(c, tt(c), tt(c + 1), tt(c + 1), (lb(c) + 2 * lb(c + 1)) / 3), bern(c, tt(c + 1), tt(c + 1), tt(c + 1), lb(c + 1))))
assert nc() == 12 and Lam(geo(0)) == 0 and tt(0) <= 0.15 and UB() <= 2 and -31 * tt(0) <= lb(0) and 90 <= tt(11)
assert tt(1) == tt(2) and tt(5) == tt(6) and 0.32015309 <= tt(3) and tt(4) <= 0.45953341
assert all(c == 1 or c == 3 or c == 5 or (tt(c) < tt(c + 1) and 0 <= show(seg(c))
    and Lam(geo(c)) == Lam(geo(c + 1)) and sa(geo(c), 0) == sa(geo(c + 1), 0) and sd(geo(c)) == sd(geo(c + 1))
    and so(geo(c), 0) == so(geo(c + 1), 0) and sl(geo(c), 0) == sl(geo(c + 1), 0)
    and all(cf(geo(c), 0, k) == cf(geo(c + 1), 0, k) for k in range(nk()))) for c in range(11))
```

The certificate's arrays, by value or by size: bv: 65; bc: 65 × 3; orb: 6 × 65; UB = 1.2633694161819276; nb = 65; nr = [30, 33, 62, 141, 223, 84, 49, 32, 30, 24, 24, 24]; nt = [44, 50, 89, 174, 258, 116, 71, 51, 52, 44, 47, 51]; nz = [110, 124, 232, 462, 752, 316, 196, 136, 138, 132, 144, 158]; ns = [24, 30, 24, 37, 48, 30, 40, 24, 16, 12, 12, 12]; tt = [0.14, 0.2, 0.2, 0.3201531, 0.4595334, 0.58, 0.58, 0.76, 1.5, 5.0, 20.0, 90.0]; mu: 12; ro: 12; lb: 12; far = [10000.0, 10000.0, 1000000.0, 1000000.0, 1000000.0, 1000000.0, 10000.0, 10000.0, 10000.0, 10000.0, 10000.0, 10000.0]; gap: 12; ng = [36, 36, 136, 136, 136, 136, 36, 36, 36, 36, 36, 36]; qq: 12 × 14; qc: 12 × 14; qv: 12 × 14; geo = [0, 1, 2, 3, 4, 5, 6, 7, 8, 9, 10, 11]; nc = 12; nk = 17; zc = [0.0, 0.25, 0.5, 0.75, 1.0, 0.5, 1.5, -0.5, 0.5, 0.12, 0.37, 0.62, 0.87, 1.2, -0.2, 0.5, 0.5]; zw = [0.35, 0.25, 0.3, 0.25, 0.35, 0.7, 0.8, 0.8, 2.5, 0.18, 0.18, 0.18, 0.18, 0.3, 0.3, 1.3, 6.0]; nq = 14; mz = 753; mr = 258; mm = 49; Lam = [0.0, 0.0, 1500.0, 1500.0, 1000.0, 1000.0, 0.0, 0.0, 0.0, 0.0, 0.0, 0.0]; sa: 12 × 2; sd = [1.0, 1.0, 1.000917263347319, 1.000917263347319, 0.9995749464702091, 0.9995749464702091, 1.0, 1.0, 1.0, 1.0, 1.0, 1.0]; so: 12 × 2; sl: 12 × 2; cf: 12 × 2 × 17; rr: 12 × 261; zz: 12 × 755; cz: 12 × 755; fl: 12 × 755; hg: 12 × 225; hw: 12 × 225 × 2; off = [0, 4840, 11040, 31688, 112076, 306092, 342748, 356664, 363600, 370776, 376584, 383352]; eta0: 391410; ve0: 391410; si0: 391410; ph0: 1522222; po: 12 × 3; y0: 841800; yo: 12 × 3; rk: 12 × 3; lr: 12 × 3 × 9; lv: 12 × 3 × 9 × 516.

The calls to `show` printed:

```text
[1.263359416182049344709368 +/- 5.92e-24]
[0.2257870048921671794004444 +/- 3.97e-26]
[9.337392976904039256887210 +/- 9.58e-26]
[181.2330889005620537867832 +/- 1.39e-23]
[15642.55398241713183513113 +/- 5.36e-23]
[1211909.372390696137256953 +/- 3.76e-19]
[0.0001486842182689098123418890 +/- 4.47e-30]
[0.08025048388123979225740012 +/- 3.10e-28]
[0.0001521536400629151490585544 +/- 3.26e-29]
```

## Proof

Comments that start with `-->` or `/->` are Lean's own output: what is new in the first goal and its hypotheses before the next tactic, apart from very long entries. In them, … is a subterm that hasn't changed since that goal or hypothesis was last shown.

```lean
noncomputable section
open MeasureTheory Numerics Finset Real
set_option maxHeartbeats 1000000
set_option maxRecDepth 10000
section
variable {α β : Type*} [MeasureSpace α] [MeasureSpace β] {f g : α → ℝ} {a b : ℝ}
structure HI (f : α → ℝ) (a : ℝ) : Prop where
  i : Integrable f
  e : ∫ x, f x = a
lemma MeasureTheory.Integrable.hi (h : Integrable f) : HI f (∫ x, f x) := ⟨h, rfl⟩
lemma HI.add (h : HI f a) (k : HI g b) : HI (fun x => f x + g x) (a+b) := ⟨h.i.add k.i, by rw [integral_add h.i k.i, h.e, k.e]⟩
lemma HI.sub (h : HI f a) (k : HI g b) : HI (fun x => f x - g x) (a-b) := ⟨h.i.sub k.i, by rw [integral_sub h.i k.i, h.e, k.e]⟩
lemma HI.mul (h : HI f a) (c : ℝ) : HI (fun x => c * f x) (c*a) := ⟨h.i.const_mul c, by rw [integral_const_mul, h.e]⟩
lemma HI.sum {ι} (s : Finset ι) {f : ι → α → ℝ} {a : ι → ℝ} (h : ∀ i ∈ s, HI (f i) (a i)) : HI (fun x => ∑ i ∈ s, f i x) (∑ i ∈ s, a i) := …  -- left out, as it's much like another proof
lemma HI.su {ι} [Fintype ι] {f : ι → α → ℝ} {a : ι → ℝ} (h : ∀ i, HI (f i) (a i)) : HI (fun x => ∑ i, f i x) (∑ i, a i) := HI.sum _ fun i _ => h i
lemma HI.cg (h : HI f a) (k : ∀ x, f x = g x) (e : a = b) : HI g b := by rwa [← funext k, ← e]
lemma HI.ae (h : HI f a) (k : ∀ᵐ x, f x = g x) : HI g a := ⟨h.i.congr k, by rw [← integral_congr_ae k, h.e]⟩
lemma HI.lea (h : HI f a) (k : HI g b) (l : ∀ᵐ x, f x ≤ g x) : a ≤ b := by rw [← h.e, ← k.e]; exact integral_mono_ae h.i k.i l
lemma HI.le (h : HI f a) (k : HI g b) (l : ∀ x, f x ≤ g x) : a ≤ b := h.lea k (.of_forall l)
lemma HI.pos (h : HI f a) (l : ∀ x, 0 ≤ f x) : 0 ≤ a := h.e ▸ integral_nonneg l
lemma HI.ne (h : ∫ x, f x = a) (k : a ≠ 0) : HI f a := ⟨.of_integral_ne_zero (h ▸ k), h⟩
lemma HI.comp (h : HI f a) {T : β → α} (k : MeasurePreserving T) : HI (fun x => f (T x)) a :=
  ⟨k.integrable_comp_of_integrable h.i, by rw [← integral_map k.aemeasurable (by rw [k.map_eq]; exact h.i.1), k.map_eq, h.e]⟩
lemma HI.prod [SFinite (volume : Measure α)] [SFinite (volume : Measure β)] {g : β → ℝ} (h : HI f a) (k : HI g b) : HI (fun p : α × β => f p.1 * g p.2) (a*b) :=
  ⟨h.i.mul_prod k.i, by rw [Measure.volume_eq_prod, integral_prod_mul, h.e, k.e]⟩
lemma HI.pi [SigmaFinite (volume : Measure α)] {n} {f : Fin n → α → ℝ} {a : Fin n → ℝ} (h : ∀ i, HI (f i) (a i)) : HI (fun x : Fin n → α => ∏ i, f i (x i)) (∏ i, a i) :=
  ⟨Integrable.fintype_prod fun i => (h i).i, by rw [integral_fintype_prod_volume_eq_prod]; simp only [(h _).e]⟩
lemma tonel {μ : Measure α} [SFinite μ] [SFinite (volume : Measure β)] {F : α × β → ℝ} (m : Measurable F) (p : ∀ x, 0 ≤ F x) (h : ∀ᵐ x ∂μ, HI (fun y => F (x,y)) (f x)) (k : Integrable f μ) :
    Integrable F (μ.prod volume) ∧ ∫ x, F x ∂(μ.prod volume) = ∫ x, f x ∂μ := by
  have : Integrable F (μ.prod volume) := (integrable_prod_iff m.aestronglyMeasurable).2 ⟨h.mono fun x h => h.i, k.congr (h.mono fun x h => by simp only [norm_of_nonneg (p _), h.e])⟩
  exact ⟨this, by rw [integral_prod _ this]; /-> ⊢ ∫ (x : α), ∫ (y : β), F (x, y) ∂μ = ∫ (x : α), f x ∂μ -/ exact integral_congr_ae (h.mono fun x h => h.e)⟩
end
macro "sc" : tactic => `(tactic| refine Finset.sum_congr rfl fun _ _ => ?_)
lemma nsq (x : Space) : ‖x‖^2 = x 0^2 + x 1^2 + x 2^2 := by simp [EuclideanSpace.norm_sq_eq, Fin.sum_univ_three]
lemma gs0 (v d) : 0 ≤ gs v d := by unfold gs; positivity
def Gn (v : ℝ) (c x : Space) := gs v (‖x-c‖^2)
lemma Gn0 (v c x) : 0 ≤ Gn v c x := gs0 _ _
@[fun_prop] lemma Gn_cd (v c) : ContDiff ℝ (⊤:ℕ∞) (Gn v c) := by
  have : ContDiff ℝ (⊤:ℕ∞) fun x : Space => ‖x-c‖^2 := ContDiff.norm_sq ℝ (by fun_prop)
  exact (this.neg.div_const _).exp.div_const _
@[fun_prop] lemma Gn_c (v c) : Continuous (Gn v c) := (Gn_cd v c).continuous
lemma g1 {v : ℝ} (h : 0 < v) : HI (fun x : ℝ => exp (-v⁻¹*x^2)/√(π*v)) 1 :=
  .ne (by rw [integral_div, integral_gaussian, div_inv_eq_mul]; exact div_self (by positivity)) one_ne_zero
lemma g2 {v : ℝ} (h : 0 < v) (a b : ℝ) : HI (fun x : ℝ => (x+a)*(x+b)*(exp (-v⁻¹*x^2)/√(π*v))) (v/2+a*b) := by
  have h' := inv_pos.2 h
  --> h' : 0 < v⁻¹
  have i0 := (integrable_exp_neg_mul_sq h').hi
  --> i0 : HI (fun x => rexp (-v⁻¹ * x ^ 2)) (∫ (x : ℝ), rexp (-v⁻¹ * x ^ 2))
  have i1 := (integrable_mul_exp_neg_mul_sq h').hi
  --> i1 : HI (fun x => x * rexp (-v⁻¹ * x ^ 2)) (∫ (x : ℝ), x * rexp (-v⁻¹ * x ^ 2))
  have i2 : Integrable fun x : ℝ => x^2*exp (-v⁻¹*x^2) := by simpa using integrable_rpow_mul_exp_neg_mul_sq h' (s := 2) (by norm_num)
  have i := (i0.sub ((i2.hi.add (i1.mul (a+b))).mul (2/v))).i
  --> i : Integrable (fun x => rexp (-v⁻¹ * x ^ 2) - 2 / v * (x ^ 2 * rexp (-v⁻¹ * x ^ 2) + (a + b) * (x * rexp (-v⁻¹ * x ^ 2)))) volume
  have := HI.mk i (integral_eq_zero_of_hasDerivAt_of_integrable (fun x => by
    --> x : ℝ
    --> ⊢ HasDerivAt (fun x => x * rexp (-v⁻¹ * x ^ 2) + (a + b) * rexp (-v⁻¹ * x ^ 2)) (rexp (-v⁻¹ * x ^ 2) - 2 / v * (x ^ 2 * rexp (-v⁻¹ * x ^ 2) + (a + b) * (x * rexp (-v⁻¹ * x ^ 2)))) x
    have e := ((hasDerivAt_pow 2 x).const_mul (-v⁻¹)).exp
    --> e : HasDerivAt (fun x => rexp (-v⁻¹ * x ^ 2)) (rexp (-v⁻¹ * x ^ 2) * (-v⁻¹ * (↑2 * x ^ (2 - 1)))) x
    exact (((hasDerivAt_id' x).mul e).add (e.const_mul (a+b))).congr_deriv (by norm_num; ring)) i (i1.add (i0.mul (a+b))).i)
  --> this : HI (fun x => rexp (-v⁻¹ * x ^ 2) - 2 / v * (x ^ 2 * rexp (-v⁻¹ * x ^ 2) + (a + b) * (x * rexp (-v⁻¹ * x ^ 2)))) 0
  exact ((this.mul (-v/2/√(π*v))).add ((g1 h).mul (v/2+a*b))).cg (fun x => by field_simp; ring) (by ring)
lemma Gn_p {v c} {f : Fin 3 → ℝ → ℝ} {a : Fin 3 → ℝ} (h : ∀ k, HI (fun x => f k x * (exp (-v⁻¹*x^2)/√(π*v))) (a k)) :
    HI (fun x : Space => (∏ k, f k (x k - c k)) * Gn v c x) (∏ k, a k) := by
  refine (((HI.pi h).comp (PiLp.volume_preserving_ofLp (Fin 3))).comp (measurePreserving_sub_right volume c)).cg (fun x => ?_) rfl
  --> x : Space  ⊢ ∏ i, f i ((x - c).ofLp i) * (rexp (-v⁻¹ * (x - c).ofLp i ^ 2) / √(π * v)) = …
  rw [prod_mul_distrib]; congr 1
  --> ⊢ ∏ x_1, rexp (-v⁻¹ * (x - c).ofLp x_1 ^ 2) / √(π * v) = Gn v c x
  rw [prod_div_distrib, ← exp_sum, Gn, gs, nsq]; simp only [Fin.sum_univ_three, prod_const, card_univ, Fintype.card_fin]; congr 2; /-> ⊢ -v⁻¹ * (x - c).ofLp 0 ^ 2 + -v⁻¹ * (x - c).ofLp 1 ^ 2 + -v⁻¹ * (x - c).ofLp 2 ^ 2 = -((x - c).ofLp 0 ^ 2 + (x - c).ofLp 1 ^ 2 + (x - c).ofLp 2 ^ 2) / v -/ ring
lemma Gn1 {v} (h : 0 < v) (c) : HI (Gn v c) 1 := by
  simpa using Gn_p (v := v) (c := c) (f := fun _ _ => 1) (a := fun _ => 1) fun k => by simpa using g1 h
lemma Gn2 {v} (h : 0 < v) (c : Space) (k) (a b : ℝ) : HI (fun x : Space => (x k-a)*(x k-b)*Gn v c x) (v/2+(c k-a)*(c k-b)) := by
  simpa using Gn_p (v := v) (c := c) (f := fun l x => if l = k then (x+(c k-a))*(x+(c k-b)) else 1) (a := fun l => if l = k then v/2+(c k-a)*(c k-b) else 1) fun l => by
    --> l : Fin 3
    --> ⊢ HI (fun x => (if l = k then (x + (c.ofLp k - a)) * (x + (c.ofLp k - b)) else 1) * (rexp (-v⁻¹ * x ^ 2) / √(π * v))) (if l = k then v / 2 + (c.ofLp k - a) * (c.ofLp k - b) else 1)
    split_ifs
    --> h✝ : l = k
    --> ⊢ HI (fun x => … * (rexp (-v⁻¹ * x ^ 2) / √(π * v))) (v / 2 + (c.ofLp k - a) * (c.ofLp k - b))
    exacts [g2 h _ _, by simpa using g1 h]
def mid (v w : ℝ) (c d : Space) : Space := WithLp.toLp 2 fun k => (w*c k+v*d k)/(v+w)
lemma Gmul {v w} (h : 0 < v) (k : 0 < w) (c d x) : Gn v c x * Gn w d x = gs (v+w) (‖c-d‖^2) * Gn (v*w/(v+w)) (mid v w c d) x := by
  simp only [Gn, gs, div_mul_div_comm, ← exp_add, ← mul_pow]
  --> ⊢ rexp (-‖x - c‖ ^ 2 / v + -‖x - d‖ ^ 2 / w) / (√(π * v) * √(π * w)) ^ 3 = rexp (-‖c - d‖ ^ 2 / (v + w) + -‖x - mid v w c d‖ ^ 2 / (v * w / (v + w))) / (√(π * (v + w)) * √(π * (v * w / (v + w)))) ^ 3
  rw [← sqrt_mul (by positivity), ← sqrt_mul (by positivity)]
  --> ⊢ … / √(π * v * (π * w)) ^ 3 = … / √(π * (v + w) * (π * (v * w / (v + w)))) ^ 3
  congr 2
  --> ⊢ -‖x - c‖ ^ 2 / v + -‖x - d‖ ^ 2 / w = -‖c - d‖ ^ 2 / (v + w) + -‖x - mid v w c d‖ ^ 2 / (v * w / (v + w))
  · simp [nsq, mid]; field_simp; ring
  --> ⊢ √(π * v * (π * w)) = √(π * (v + w) * (π * (v * w / (v + w))))
  · congr 1; /-> ⊢ π * v * (π * w) = π * (v + w) * (π * (v * w / (v + w))) -/ field_simp
lemma Gconv {v w} (h : 0 < v) (k : 0 < w) (c d) : HI (fun x => Gn v c x * Gn w d x) (gs (v+w) (‖c-d‖^2)) :=
  ((Gn1 (by positivity) _).mul _).cg (fun x => (Gmul h k c d x).symm) (mul_one _)
def KK (v d : ℝ) := ∫ u in Set.Ioi (0:ℝ), π * gs (u+v) d
lemma KKs {v w d : ℝ} (hw : 0 < w) {S : Set ℝ} (m : MeasurableSet S) (h : ∀ t, t ∈ S ↔ 0 < t ∧ v < w/t^2) (hv : 0 ≤ v) : KK v d = 2/√(π*w) * ∫ t in S, exp (-(d/w)*t^2) := by
  have e : Set.Ioi (0:ℝ) = (fun t => w/t^2-v) '' S := by
    ext u; constructor
    --> u : ℝ  ⊢ u ∈ Set.Ioi 0 → u ∈ (fun t => w / t ^ 2 - v) '' S
    · intro (hu : 0 < u)
      --> hu : 0 < u
      have : w/√(w/(u+v))^2 = u+v := by rw [sq_sqrt (by positivity)]; /-> ⊢ w / (w / (u + v)) = u + v -/ field_simp
      exact ⟨√(w/(u+v)), (h _).2 ⟨by positivity, by linarith⟩, by simp only [this]; /-> ⊢ u + v - v = u -/ ring⟩
    --> u : ℝ  ⊢ u ∈ (fun t => w / t ^ 2 - v) '' S → u ∈ Set.Ioi 0
    · rintro ⟨t, ht, rfl⟩; /-> t : ℝ;  ht : t ∈ S  ⊢ (fun t => w / t ^ 2 - v) t ∈ Set.Ioi 0 -/ simpa using ((h t).1 ht).2
  rw [KK, e, integral_image_eq_integral_abs_deriv_smul m (f' := fun t => -(2*w/t^3)), ← integral_const_mul]
  --> ⊢ ∫ (x : ℝ) in S, |(-(2 * w / x ^ 3))| • (π * gs (w / x ^ 2 - v + v) d) = ∫ (a : ℝ) in S, 2 / √(π * w) * rexp (-(d / w) * a ^ 2)
  · refine setIntegral_congr_fun m fun t ht => ?_
    --> t : ℝ;  ht : t ∈ S
    --> ⊢ |(-(2 * w / t ^ 3))| • (π * gs (w / t ^ 2 - v + v) d) = 2 / √(π * w) * rexp (-(d / w) * t ^ 2)
    have := ((h t).1 ht).1
    --> this : 0 < t
    simp only [abs_neg, sub_add_cancel, gs, smul_eq_mul]
    --> ⊢ |2 * w / t ^ 3| * (π * (rexp (-d / (w / t ^ 2)) / √(π * (w / t ^ 2)) ^ 3)) = …
    rw [abs_of_pos (by positivity), ← mul_div_assoc π w, sqrt_div (by positivity), sqrt_sq this.le, div_pow, pow_succ (√_), sq_sqrt (by positivity)]
    --> ⊢ 2 * w / t ^ 3 * (π * (rexp (-d / (w / t ^ 2)) / (π * w * √(π * w) / t ^ 3))) = …
    field_simp
  --> ⊢ ∀ x ∈ S, HasDerivWithinAt (fun t => w / t ^ 2 - v) (-(2 * w / x ^ 3)) S x
  · intro t ht
    --> t : ℝ;  ht : t ∈ S  ⊢ HasDerivWithinAt (fun t => w / t ^ 2 - v) (-(2 * w / t ^ 3)) S t
    have := ((h t).1 ht).1
    --> this : 0 < t
    exact ((((hasDerivAt_const t w).div (hasDerivAt_pow 2 t) (by positivity)).sub_const v).congr_deriv (by norm_num; field_simp)).hasDerivWithinAt
  --> ⊢ Set.InjOn (fun t => w / t ^ 2 - v) S
  · intro a ha b hb e
    --> a : ℝ;  ha : a ∈ S;  b : ℝ;  hb : b ∈ S;  e : (fun t => w / t ^ 2 - v) a = (fun t => w / t ^ 2 - v) b
    --> ⊢ a = b
    have p := ((h a).1 ha).1; have q := ((h b).1 hb).1
    --> p : 0 < a;  q : 0 < b
    simp only [sub_left_inj] at e; field_simp at e; /-> e : b ^ 2 = a ^ 2 -/ nlinarith
lemma KKk {v} (h : 0 < v) (d) : KK v d = kk v d := by
  rw [KKs h (S := Set.Ioo 0 1) measurableSet_Ioo _ h.le, kk, boys, intervalIntegral.integral_of_le zero_le_one, integral_Ioc_eq_integral_Ioo]
  --> ⊢ 2 / √(π * v) * ∫ (t : ℝ) in Set.Ioo 0 1, rexp (-(d / v) * t ^ 2) = 2 / √(π * v) * ∫ (t : ℝ) in Set.Ioo 0 1, t ^ (2 * 0) * rexp (-(d / v) * t ^ 2) ∂volume
  · simp
  --> ⊢ ∀ (t : ℝ), t ∈ Set.Ioo 0 1 ↔ 0 < t ∧ v < v / t ^ 2
  · refine fun t => and_congr_right fun p => ?_
    --> t : ℝ;  p : 0 < t  ⊢ t < 1 ↔ v < v / t ^ 2
    rw [lt_div_iff₀ (by positivity), mul_lt_iff_lt_one_right h]; /-> ⊢ t < 1 ↔ t ^ 2 < 1 -/ constructor <;> intro <;> nlinarith
lemma KK0 {r : ℝ} (h : 0 < r) : KK 0 (r^2) = 1/r := by
  rw [KKs one_pos (S := Set.Ioi 0) measurableSet_Ioi (fun t => ⟨fun (p : 0 < t) => ⟨p, by positivity⟩, And.left⟩) le_rfl, integral_gaussian_Ioi, div_one, mul_one, sqrt_div pi_pos.le, sqrt_sq h.le]
  --> ⊢ 2 / √π * (√π / r / 2) = 1 / r
  field_simp
lemma kkp {v} (h : 0 < v) (d) : 0 < kk v d := by
  refine mul_pos (by positivity) (intervalIntegral.intervalIntegral_pos_of_pos (Continuous.intervalIntegrable (by fun_prop) _ _) (fun x => by simp [exp_pos]) one_pos)
@[fun_prop] lemma kkc (v) : Continuous (kk v) := by unfold kk boys; fun_prop
lemma KKi {v} (h : 0 < v) (d) : IntegrableOn (fun u => π*gs (u+v) d) (Set.Ioi 0) :=
  Integrable.of_integral_ne_zero ((KKk h d).trans_ne (kkp h d).ne')
lemma kkle {v r : ℝ} (h : 0 < v) (k : 0 < r) : kk v (r^2) ≤ 1/r := by
  rw [← KK0 k, KKs h (S := Set.Ioi 0) measurableSet_Ioi (fun t => ⟨fun (p : 0 < t) => ⟨p, by positivity⟩, And.left⟩) le_rfl, kk, boys, intervalIntegral.integral_of_le zero_le_one]
  --> ⊢ 2 / √(π * v) * ∫ (x : ℝ) in Set.Ioc 0 1, x ^ (2 * 0) * rexp (-(r ^ 2 / v) * x ^ 2) ∂volume ≤ 2 / √(π * v) * ∫ (t : ℝ) in Set.Ioi 0, rexp (-(r ^ 2 / v) * t ^ 2)
  simp only [mul_zero, pow_zero, one_mul]
  --> ⊢ 2 / √(π * v) * ∫ (x : ℝ) in Set.Ioc 0 1, rexp (-(r ^ 2 / v) * x ^ 2) ∂volume ≤ 2 / √(π * v) * ∫ (x : ℝ) in Set.Ioi 0, rexp (-(r ^ 2 / v) * x ^ 2)
  exact mul_le_mul_of_nonneg_left (setIntegral_mono_set (integrable_exp_neg_mul_sq (by positivity)).integrableOn (.of_forall fun _ => (exp_pos _).le) (.of_forall fun _ h => h.1)) (by positivity)
lemma KKc {v w} (h : 0 ≤ v) (k : 0 < w) (c y : Space) : HI (fun x => Gn w c x * KK v (‖x-y‖^2)) (kk (w+v) (‖c-y‖^2)) := by
  have p : 0 < w+v := by positivity
  obtain ⟨i, e⟩ := tonel (μ := volume.restrict (Set.Ioi (0:ℝ))) (F := fun p : ℝ × Space => Gn w c p.2 * (π*Gn (p.1+v) y p.2)) (by unfold Gn gs; /-> ⊢ Measurable fun p => rexp (-‖p.2 - c‖ ^ 2 / w) / √(π * w) ^ 3 * (π * (rexp (-‖p.2 - y‖ ^ 2 / (p.1 + v)) / √(π * (p.1 + v)) ^ 3)) -/ fun_prop)
    (fun _ => mul_nonneg (Gn0 ..) (mul_nonneg pi_pos.le (Gn0 ..))) ((ae_restrict_mem measurableSet_Ioi).mono fun u (hu : 0 < u) =>
      ((Gconv k (by positivity : 0 < u+v) c y).mul π).cg (fun x => by ring) (by rw [add_left_comm])) (KKi p (‖c-y‖^2))
  --> i : Integrable (fun p => Gn w c p.2 * (π * Gn (p.1 + v) y p.2)) ((volume.restrict (Set.Ioi 0)).prod volume)
  --> e : ∫ (x : ℝ × Space), Gn w c x.2 * (π * Gn (x.1 + v) y x.2) ∂(volume.restrict (Set.Ioi 0)).prod volume = ∫ (x : ℝ) in Set.Ioi 0, π * gs (x + (w + v)) (‖c - y‖ ^ 2)
  rw [integral_prod_symm _ i] at e
  --> e : ∫ (y_1 : Space), ∫ (x : ℝ) in Set.Ioi 0, Gn w c (x, y_1).2 * (π * Gn ((x, y_1).1 + v) y (x, y_1).2) = …
  exact (HI.mk i.integral_prod_right e).cg (fun x => by dsimp only; rw [integral_const_mul]; rfl) (KKk p _)
lemma Gnuc {w} (k : 0 < w) (c y : Space) : HI (fun x => Gn w c x / ‖x-y‖) (kk w (‖c-y‖^2)) := by
  have := KKc le_rfl k c y
  --> this : HI (fun x => Gn w c x * KK 0 (‖x - y‖ ^ 2)) (kk (w + 0) (‖c - y‖ ^ 2))
  rw [add_zero] at this
  --> this : HI (fun x => Gn w c x * KK 0 (‖x - y‖ ^ 2)) (kk w (‖c - y‖ ^ 2))
  exact this.ae ((Measure.ae_ne volume y).mono fun x h => by rw [KK0 (norm_sub_pos_iff.2 h)]; /-> x : Space;  h : x ≠ y  ⊢ Gn w c x * (1 / ‖x - y‖) = Gn w c x / ‖x - y‖ -/ ring)
lemma Geri {v w} (h : 0 < v) (k : 0 < w) (c d) : HI (fun p : Space × Space => Gn v c p.1 * Gn w d p.2 / ‖p.1-p.2‖) (kk (v+w) (‖c-d‖^2)) := by
  have H := KKc k.le h c d
  --> H : HI (fun x => Gn v c x * KK w (‖x - d‖ ^ 2)) (kk (v + w) (‖c - d‖ ^ 2))
  obtain ⟨i, e⟩ := tonel (F := fun p : Space × Space => Gn v c p.1 * Gn w d p.2 / ‖p.1-p.2‖) (by fun_prop) (fun _ => div_nonneg (mul_nonneg (Gn0 ..) (Gn0 ..)) (norm_nonneg _))
    (.of_forall fun x => ((Gnuc k d x).mul (Gn v c x)).cg (fun y => by rw [norm_sub_rev]; ring) (by rw [KKk k, norm_sub_rev])) H.i
  --> i : Integrable (fun p => Gn v c p.1 * Gn w d p.2 / ‖p.1 - p.2‖) (volume.prod volume)
  --> e : ∫ (x : Space × Space), Gn v c x.1 * Gn w d x.2 / ‖x.1 - x.2‖ ∂volume.prod volume = ∫ (x : Space), Gn v c x * KK w (‖x - d‖ ^ 2)
  exact ⟨i, e.trans H.e⟩
lemma kkpd {ι} (s : Finset ι) (q v : ι → ℝ) (c : ι → Space) (h : ∀ i ∈ s, 0 < v i) : 0 ≤ ∑ i ∈ s, ∑ j ∈ s, q i*q j*kk (v i+v j) (‖c i-c j‖^2) := by
  have I := fun i hi j hj => (KKi (add_pos (h i hi) (h j hj)) (‖c i-c j‖^2)).const_mul (q i*q j)
  --> I : ∀ i ∈ s, ∀ j ∈ s, Integrable (fun x => q i * q j * (π * gs (x + (v i + v j)) (‖c i - c j‖ ^ 2))) (volume.restrict (Set.Ioi 0))
  have : 0 ≤ ∫ u in Set.Ioi (0:ℝ), ∑ i ∈ s, ∑ j ∈ s, q i*q j*(π*gs (u+(v i+v j)) (‖c i-c j‖^2)) := by
    refine setIntegral_nonneg measurableSet_Ioi fun u (hu : 0 < u) => ?_
    --> u : ℝ;  hu : 0 < u  ⊢ 0 ≤ ∑ i ∈ s, ∑ j ∈ s, q i * q j * (π * gs (u + (v i + v j)) (‖c i - c j‖ ^ 2))
    have p : ∀ i ∈ s, 0 < u/2+v i := fun i hi => by linarith [h i hi]
    refine ((HI.sum s fun i hi => HI.sum s fun j hj => ((Gconv (p i hi) (p j hj) (c i) (c j)).mul π).mul (q i*q j)).cg
      (g := fun x => π*(∑ i ∈ s, q i*Gn (u/2+v i) (c i) x)^2) (fun x => ?_) ?_).pos fun x => by positivity
    --> x : Space
    --> ⊢ ∑ i ∈ s, ∑ i_1 ∈ s, q i * q i_1 * (π * (Gn (u / 2 + v i) (c i) x * Gn (u / 2 + v i_1) (c i_1) x)) = π * (∑ i ∈ s, q i * Gn (u / 2 + v i) (c i) x) ^ 2
    · rw [sq, sum_mul_sum]; simp only [mul_sum]; sc; sc; /-> x✝³ : ι;  x✝² : x✝³ ∈ s;  x✝¹ : ι;  x✝ : x✝¹ ∈ s  ⊢ q x✝³ * q x✝¹ * (π * (Gn (u / 2 + v x✝³) (c x✝³) x * Gn (u / 2 + v x✝¹) (c x✝¹) x)) = π * (q x✝³ * Gn (u / 2 + v x✝³) (c x✝³) x * (q x✝¹ * Gn (u / 2 + v x✝¹) (c x✝¹) x)) -/ ring
    --> ⊢ ∑ i ∈ s, ∑ i_1 ∈ s, q i * q i_1 * (π * gs (u / 2 + v i + (u / 2 + v i_1)) (‖c i - c i_1‖ ^ 2)) = …
    · sc; sc; congr 3; /-> x✝³ : ι;  x✝² : x✝³ ∈ s;  x✝¹ : ι;  x✝ : x✝¹ ∈ s  ⊢ u / 2 + v x✝³ + (u / 2 + v x✝¹) = u + (v x✝³ + v x✝¹) -/ ring
  refine this.trans_eq ?_
  --> ⊢ ∫ (u : ℝ) in Set.Ioi 0, ∑ i ∈ s, ∑ j ∈ s, q i * q j * (π * gs (u + (v i + v j)) (‖c i - c j‖ ^ 2)) = …
  rw [integral_finset_sum _ fun i hi => integrable_finset_sum _ (I i hi)]
  --> ⊢ ∑ i ∈ s, ∫ (a : ℝ) in Set.Ioi 0, ∑ i_1 ∈ s, q i * q i_1 * (π * gs (a + (v i + v i_1)) (‖c i - c i_1‖ ^ 2)) = …
  refine sum_congr rfl fun i hi => ?_
  --> i : ι;  hi : i ∈ s
  --> ⊢ ∫ (a : ℝ) in Set.Ioi 0, ∑ i_1 ∈ s, q i * q i_1 * (π * gs (a + (v i + v i_1)) (‖c i - c i_1‖ ^ 2)) = ∑ j ∈ s, q i * q j * kk (v i + v j) (‖c i - c j‖ ^ 2)
  rw [integral_finset_sum _ (I i hi)]
  --> ⊢ ∑ i_1 ∈ s, ∫ (a : ℝ) in Set.Ioi 0, … = …
  refine sum_congr rfl fun j hj => ?_
  --> j : ι;  hj : j ∈ s
  --> ⊢ ∫ (a : ℝ) in Set.Ioi 0, q i * q j * (π * gs (a + (v i + v j)) (‖c i - c j‖ ^ 2)) = …
  rw [integral_const_mul, ← KKk (add_pos (h i hi) (h j hj)), KK]
abbrev Cf := Fin 12 → Space
def Vee (x : Cf) : ℝ := 2⁻¹ * ∑ i, ∑ j, 1/‖x i-x j‖
lemma onsager (s : Finset ℕ) (q w : ℕ → ℝ) (c : ℕ → Space) (h : ∀ i ∈ s, 0 < w i) (y : Cf) (hy : Function.Injective y) (v : Fin 12 → ℝ) (hv : ∀ i, 0 < v i) :
    ∑ i, (∑ k ∈ s, q k*kk (v i+w k) (‖y i-c k‖^2) - kk (2*v i) 0/2) - (∑ k ∈ s, ∑ l ∈ s, q k*q l*kk (w k+w l) (‖c k-c l‖^2))/2 ≤ Vee y := by
  have H := kkpd (univ.disjSum s) (Sum.elim (fun _ => -1) q) (Sum.elim v w) (Sum.elim y c) (by rintro (i|i) hi; /-> i : Fin 12;  hi : Sum.inl i ∈ univ.disjSum s  ⊢ 0 < Sum.elim v w (Sum.inl i) -/ exacts [hv i, h i (by simpa using hi)])
  --> H : 0 ≤ ∑ i ∈ univ.disjSum s, ∑ j ∈ univ.disjSum s, Sum.elim (fun x => -1) q i * Sum.elim (fun x => -1) q j * kk (Sum.elim v w i + Sum.elim v w j) (‖Sum.elim y c i - Sum.elim y c j‖ ^ 2)
  simp only [sum_disjSum, Sum.elim_inl, Sum.elim_inr, sum_add_distrib, neg_mul, mul_neg, one_mul, mul_one, neg_neg, sum_neg_distrib] at H
  --> H : 0 ≤ -(-∑ x, ∑ x_1, kk (v x + v x_1) (‖y x - y x_1‖ ^ 2) + ∑ x ∈ s, ∑ x_1, q x * kk (w x + v x_1) (‖c x - y x_1‖ ^ 2)) + (-∑ x, ∑ x_1 ∈ s, q x_1 * kk (v x + w x_1) (‖y x - c x_1‖ ^ 2) + ∑ x ∈ s, ∑ x_1 ∈ s, q x * q x_1 * kk (w x + w x_1) (‖c x - c x_1‖ ^ 2))
  have e : ∑ k ∈ s, ∑ i, q k*kk (w k+v i) (‖c k-y i‖^2) = ∑ i, ∑ k ∈ s, q k*kk (v i+w k) (‖y i-c k‖^2) := by rw [sum_comm]; sc; sc; /-> x✝³ : Fin 12;  x✝² : x✝³ ∈ univ;  x✝¹ : ℕ;  x✝ : x✝¹ ∈ s  ⊢ q x✝¹ * kk (w x✝¹ + v x✝³) (‖c x✝¹ - y x✝³‖ ^ 2) = q x✝¹ * kk (v x✝³ + w x✝¹) (‖y x✝³ - c x✝¹‖ ^ 2) -/ rw [add_comm, norm_sub_rev]
  have l : ∑ i, ∑ j, kk (v i+v j) (‖y i-y j‖^2) ≤ ∑ i, ∑ j, (1/‖y i-y j‖ + if i = j then kk (2*v i) 0 else 0) := by
    gcongr with i _ j _
    --> i : Fin 12;  a✝¹ : i ∈ univ;  j : Fin 12;  a✝ : j ∈ univ
    --> ⊢ kk (v i + v j) (‖y i - y j‖ ^ 2) ≤ 1 / ‖y i - y j‖ + if i = j then kk (2 * v i) 0 else 0
    split_ifs with e
    --> e : i = j  ⊢ kk (v i + v j) (‖y i - y j‖ ^ 2) ≤ 1 / ‖y i - y j‖ + kk (2 * v i) 0
    · simp [e, two_mul]
    --> e : ¬i = j  ⊢ kk (v i + v j) (‖y i - y j‖ ^ 2) ≤ 1 / ‖y i - y j‖ + 0
    · rw [add_zero]; /-> ⊢ kk (v i + v j) (‖y i - y j‖ ^ 2) ≤ 1 / ‖y i - y j‖ -/ exact kkle (add_pos (hv i) (hv j)) (norm_sub_pos_iff.2 (hy.ne e))
  simp only [sum_add_distrib, sum_ite_eq, mem_univ, if_true] at l
  --> l : ∑ i, ∑ j, kk (v i + v j) (‖y i - y j‖ ^ 2) ≤ ∑ x, ∑ x_1, 1 / ‖y x - y x_1‖ + ∑ x, kk (2 * v x) 0
  rw [sum_sub_distrib, ← sum_div, Vee]; /-> ⊢ ∑ x, ∑ k ∈ s, q k * kk (v x + w k) (‖y x - c k‖ ^ 2) - (∑ i, kk (2 * v i) 0) / 2 - … ≤ 2⁻¹ * ∑ i, ∑ j, 1 / ‖y i - y j‖ -/ linarith
lemma k1p {v} (h : 0 < v) (d) : 0 ≤ k1 v d := by
  have : 0 ≤ boys 1 (d/v) := intervalIntegral.integral_nonneg zero_le_one fun x h => by have := h.1; /-> x : ℝ;  h : x ∈ Set.Icc 0 1;  this : 0 ≤ x  ⊢ 0 ≤ x ^ (2 * 1) * rexp (-(d / v) * x ^ 2) -/ positivity
  unfold k1; /-> ⊢ 0 ≤ 2 / √(π * v) * boys 1 (d / v) / v -/ positivity
lemma ktan (v d e) : kk v d - k1 v d*(e-d) ≤ kk v e := by
  have : boys 0 (d/v) - (e-d)/v*boys 1 (d/v) ≤ boys 0 (e/v) := by
    unfold boys
    rw [← intervalIntegral.integral_const_mul, ← intervalIntegral.integral_sub]
    refine intervalIntegral.integral_mono zero_le_one ?_ ?_ fun t => ?_
    --> ⊢ IntervalIntegrable (fun x => …) volume 0 1
    any_goals exact Continuous.intervalIntegrable (by fun_prop) _ _
    --> t : ℝ
    --> ⊢ t ^ (2 * 0) * rexp (-(d / v) * t ^ 2) - (e - d) / v * (t ^ (2 * 1) * rexp (-(d / v) * t ^ 2)) ≤ …
    rw [show -(e/v)*t^2 = -(d/v)*t^2 + -((e-d)/v*t^2) by ring, exp_add]
    --> ⊢ … ≤ t ^ (2 * 0) * (rexp (-(d / v) * t ^ 2) * rexp (-((e - d) / v * t ^ 2)))
    linear_combination exp (-(d/v)*t^2) * add_one_le_exp (-((e-d)/v*t^2))
  unfold kk k1; /-> ⊢ 2 / √(π * v) * boys 0 (d / v) - 2 / √(π * v) * boys 1 (d / v) / v * (e - d) ≤ 2 / √(π * v) * boys 0 (e / v) -/ linear_combination 2/√(π*v) * this
lemma spl {n} (i : Fin (n+1)) : MeasurePreserving fun x : Fin (n+1) → Space => (x i, fun k => x (i.succAbove k)) := volume_preserving_piFinSuccAbove (fun _ => Space) i
lemma hi1 {f : Fin 12 → Space → ℝ} {b : Fin 12 → ℝ} (h : ∀ k, HI (f k) (b k)) (i) {g : Space → ℝ} {a} (H : HI g a) :
    HI (fun x : Cf => g (x i) * ∏ k ∈ univ.erase i, f k (x k)) (a*∏ k ∈ univ.erase i, b k) := by
  have e (u : Fin 12 → ℝ) (z : ℝ) : ∏ k, (if k = i then z else u k) = z*∏ k ∈ univ.erase i, u k := by
    rw [← mul_prod_erase _ _ (mem_univ i), if_pos rfl]; /-> ⊢ (z * ∏ x ∈ univ.erase i, if x = i then z else u x) = z * ∏ k ∈ univ.erase i, u k -/ exact congrArg _ (prod_congr rfl fun k h => if_neg (ne_of_mem_erase h))
  refine (HI.pi (f := fun k => if k = i then g else f k) (fun k => ?_)).cg (fun x => ?_) (e b a)
  --> k : Fin 12  ⊢ HI (if k = i then g else f k) (if k = i then a else b k)
  · split_ifs; /-> h✝ : k = i  ⊢ HI g a -/ exacts [H, h k]
  --> x : Fin 12 → Space
  --> ⊢ ∏ i_1, (if i_1 = i then g else f i_1) (x i_1) = g (x i) * ∏ k ∈ univ.erase i, f k (x k)
  · rw [← e]; refine prod_congr rfl fun k _ => ?_; /-> k : Fin 12;  x✝ : k ∈ univ  ⊢ (if k = i then g else f k) (x k) = if k = i then g (x i) else f k (x k) -/ split_ifs with h <;> simp [h]
lemma hi2 {f : Fin 12 → Space → ℝ} {b : Fin 12 → ℝ} (h : ∀ k, HI (f k) (b k)) {i j} (n : j ≠ i) {a} (H : HI (fun p : Space × Space => f i p.1*f j p.2/‖p.1-p.2‖) a) :
    HI (fun x : Cf => 1/‖x i-x j‖ * ∏ k, f k (x k)) (a*∏ k, if k = i ∨ k = j then 1 else b k) := by
  obtain ⟨j, rfl⟩ := Fin.exists_succAbove_eq n
  --> j : Fin 11;  n : i.succAbove j ≠ i;  H : HI (fun p => f i p.1 * f (i.succAbove j) p.2 / ‖p.1 - p.2‖) a
  --> ⊢ HI (fun x => 1 / ‖x i - x (i.succAbove j)‖ * ∏ k, f k (x k)) (a * ∏ k, if k = i ∨ k = i.succAbove j then 1 else b k)
  refine ((((H.prod (HI.pi fun k => h (i.succAbove (j.succAbove k)))).comp volume_preserving_prodAssoc.symm).comp ((MeasurePreserving.id (volume : Measure Space)).prod (spl j))).comp (spl i)).cg (fun x => ?_) ?_
  --> x : Fin (11 + 1) → Space  ⊢ (long)
  · rw [Fin.prod_univ_succAbove _ i, Fin.prod_univ_succAbove _ j]; simp [MeasurableEquiv.prodAssoc]; /-> ⊢ f i (x i) * f (i.succAbove j) (x (i.succAbove j)) / ‖x i - x (i.succAbove j)‖ * ∏ x_1, f (i.succAbove (j.succAbove x_1)) (x (i.succAbove (j.succAbove x_1))) = ‖x i - x (i.succAbove j)‖⁻¹ * (f i (x i) * (f (i.succAbove j) (x (i.succAbove j)) * ∏ x_1, f (i.succAbove (j.succAbove x_1)) (x (i.succAbove (j.succAbove x_1))))) -/ ring
  --> ⊢ a * ∏ i_1, b (i.succAbove (j.succAbove i_1)) = a * ∏ k, if k = i ∨ k = i.succAbove j then 1 else b k
  · rw [Fin.prod_univ_succAbove _ i, Fin.prod_univ_succAbove _ j]; /-> ⊢ … = a * ((if i = i ∨ i = i.succAbove j then 1 else b i) * ((if i.succAbove j = i ∨ i.succAbove j = i.succAbove j then 1 else b (i.succAbove j)) * ∏ i_1, if i.succAbove (j.succAbove i_1) = i ∨ i.succAbove (j.succAbove i_1) = i.succAbove j then 1 else b (i.succAbove (j.succAbove i_1)))) -/ simp
end
noncomputable section
open MeasureTheory Numerics Finset Real
set_option maxHeartbeats 1000000
set_option maxRecDepth 10000
def ek (k : Fin 3) : Space := EuclideanSpace.single k 1
def ev (i : Fin 12) (k : Fin 3) : Cf := Pi.single i (ek k)
def Dv (ψ : Cf → ℝ) (i k) (x : Cf) := fderiv ℝ ψ x (ev i k)
lemma eva (x : Cf) (s : ℝ) (i k j l) : (x+s•ev i k) j l = x j l + if j = i ∧ l = k then s else 0 := by
  by_cases h : j = i <;> simp [ev, ek, h]
lemma lnd {E} [NormedAddCommGroup E] [NormedSpace ℝ E] {ψ : E → ℝ} (h : ContDiff ℝ (⊤:ℕ∞) ψ) (x v) : HasDerivAt (fun s : ℝ => ψ (x+s•v)) (fderiv ℝ ψ x v) 0 :=
  (h.differentiable (by simp) x).hasFDerivAt.hasLineDerivAt v
lemma cod {g : ℝ → ℝ} {g' : ℝ} {x : Cf} {j l} (h : HasDerivAt g g' (x j l)) (i k) : HasDerivAt (fun s : ℝ => g ((x+s•ev i k) j l)) (if j = i ∧ l = k then g' else 0) 0 := by
  simp only [eva]; split_ifs
  --> h✝ : j = i ∧ l = k  ⊢ HasDerivAt (fun s => g ((x j).ofLp l + s)) g' 0
  · exact HasDerivAt.comp_const_add _ _ (by simpa using h)
  --> h✝ : ¬(j = i ∧ l = k)  ⊢ HasDerivAt (fun s => g ((x j).ofLp l + 0)) 0 0
  · exact hasDerivAt_const _ _
lemma Dvc {ψ} (h : ContDiff ℝ (⊤:ℕ∞) ψ) (i k) : Continuous (Dv ψ i k) := (h.continuous_fderiv (by simp)).clm_apply continuous_const
structure St (ψ : Cf → ℝ) : Prop where
  d : ContDiff ℝ (⊤:ℕ∞) ψ
  s : HasCompactSupport ψ
  p : Pauli 6 ψ
  n : ∫ x, ψ x^2 = 1
def zp (t : ℝ) : Space := !₂[0,0,t]
def Wc (d : ℝ) (x : Cf) := Vee x - ∑ i, (8*(1/‖x i-zp 0‖)+4*(1/‖x i-zp d‖))
def Kin (ψ : Cf → ℝ) := 2⁻¹ * ∑ i, ∑ k, ∫ x, Dv ψ i k x^2
def Pot (d : ℝ) (ψ : Cf → ℝ) := ∫ x, Wc d x*ψ x^2
def rg (r : ℝ) (p : Space) := 1/√(‖p‖^2+r^2)
lemma rgc {r} (h : 0 < r) : Continuous (rg r) := by unfold rg; /-> ⊢ Continuous fun p => 1 / √(‖p‖ ^ 2 + r ^ 2) -/ fun_prop (disch := intros; /-> x✝ : Space  ⊢ √(‖x✝‖ ^ 2 + r ^ 2) ≠ 0 -/ positivity)
lemma aez (i : Fin 12) (c : Space) : ∀ᵐ x : Cf, x i ≠ c := Measure.ae_eval_ne (fun _ : Fin 12 => (volume : Measure Space)) i c
lemma aei : ∀ᵐ x : Cf, Function.Injective x := by
  simp only [Function.Injective, ae_all_iff]
  --> ⊢ ∀ (i i_1 : Fin 12), ∀ᵐ (a : Cf), a i = a i_1 → i = i_1
  intro i j
  --> i j : Fin 12  ⊢ ∀ᵐ (a : Cf), a i = a j → i = j
  by_cases h : i = j
  --> h : i = j
  · simp [h]
  --> h : ¬i = j
  have := Measure.addHaar_submodule (volume : Measure Cf) (LinearMap.ker ((LinearMap.proj i : Cf →ₗ[ℝ] Space) - (LinearMap.proj j : Cf →ₗ[ℝ] Space))) (by
    --> ⊢ (LinearMap.proj i - LinearMap.proj j).ker ≠ ⊤
    intro e
    --> e : (LinearMap.proj i - LinearMap.proj j).ker = ⊤  ⊢ False
    have := Submodule.eq_top_iff'.1 e (ev i 0)
    --> this : ev i 0 ∈ (LinearMap.proj i - LinearMap.proj j).ker
    have := congrArg (fun p : Space => p 0) (LinearMap.mem_ker.1 this)
    --> this : ((LinearMap.proj i - LinearMap.proj j) (ev i 0)).ofLp 0 = WithLp.ofLp 0 0
    simp [ev, ek, Ne.symm h] at this)
  --> this : volume ↑(LinearMap.proj i - LinearMap.proj j).ker = 0
  exact (measure_eq_zero_iff_ae_notMem.1 this).mono fun x h e => by simp [e] at h
namespace St
variable {ψ : Cf → ℝ} (h : St ψ) {g : Cf → ℝ}
include h
lemma one : HI (fun x => ψ x^2) 1 := .ne h.n one_ne_zero
lemma i0 (c : Continuous g) : Integrable fun x => g x*ψ x := (c.mul h.d.continuous).integrable_of_hasCompactSupport h.s.mul_left
lemma i1 (c : Continuous g) : Integrable fun x => g x*ψ x^2 := by simpa [sq, mul_assoc] using h.i0 (c.mul h.d.continuous)
lemma i2 (c : Continuous g) (i k) : Integrable fun x => g x*Dv ψ i k x^2 := by
  have : Integrable fun x => g x*Dv ψ i k x*Dv ψ i k x := ((c.mul (Dvc h.d i k)).mul (Dvc h.d i k)).integrable_of_hasCompactSupport (h.s.fderiv_apply ℝ _).mul_left
  simpa [sq, mul_assoc] using this
lemma i3 (i k) : Integrable fun x => Dv ψ i k x^2 := by simpa using h.i2 (g := fun _ => 1) continuous_const i k
lemma ibp {g' : Cf → ℝ} (i k) (c : Continuous g) (c' : Continuous g') (d : ∀ x, HasDerivAt (fun s : ℝ => g (x+s•ev i k)) (g' x) 0) :
    HI (fun x => g' x*ψ x^2 + g x*(2*Dv ψ i k x*ψ x)) 0 := by
  have := Dvc h.d i k
  --> this : Continuous (Dv ψ i k)
  have I : Integrable fun x => g x*(2*Dv ψ i k x*ψ x) := by simpa only [mul_assoc] using h.i0 (g := fun x => g x*2*Dv ψ i k x) (by fun_prop)
  have := integral_bilinear_hasLineDerivAt_right_eq_neg_left_of_integrable (μ := volume) (B := ContinuousLinearMap.mul ℝ ℝ) (f := g) (f' := g') (g := fun x => ψ x^2) (g' := fun x => 2*Dv ψ i k x*ψ x) (v := ev i k) (h.i1 c') I (h.i1 c) (fun x _ => d x)
    (fun x _ => ((lnd h.d x (ev i k)).pow 2).congr_deriv (by simp [Dv]; /-> x : Cf;  x✝ : x ∈ tsupport g  ⊢ 2 * ψ x * (fderiv ℝ ψ x) (ev i k) = 2 * (fderiv ℝ ψ x) (ev i k) * ψ x -/ ring))
  --> this : ∫ (x : Cf), ((ContinuousLinearMap.mul ℝ ℝ) (g x)) (2 * Dv ψ i k x * ψ x) = -∫ (x : Cf), ((ContinuousLinearMap.mul ℝ ℝ) (g' x)) (ψ x ^ 2)
  simp only [ContinuousLinearMap.mul_apply'] at this
  --> this : ∫ (x : Cf), g x * (2 * Dv ψ i k x * ψ x) = -∫ (x : Cf), g' x * ψ x ^ 2
  exact ((h.i1 c').hi.add I.hi).cg (fun _ => rfl) (by linarith)
lemma dom (m : Integrable fun x : Cf => g x * ∏ k, Gn 1 0 (x k)) : Integrable fun x => g x*ψ x^2 := by
  have p (x : Cf) : ∏ k, Gn 1 0 (x k) ≠ 0 := by unfold Gn gs; /-> ⊢ ∏ k, rexp (-‖x k - 0‖ ^ 2 / 1) / √(π * 1) ^ 3 ≠ 0 -/ positivity
  have c := h.d.continuous
  --> c : Continuous ψ
  have c : Continuous fun x => ψ x/(∏ k, Gn 1 0 (x k))*ψ x := (c.div (by fun_prop) p).mul c
  obtain ⟨C, hC⟩ := c.bounded_above_of_compact_support h.s.mul_left
  --> C : ℝ;  hC : ∀ (x : Cf), ‖(ψ x / ∏ k, Gn 1 0 (x k)) * ψ x‖ ≤ C
  exact (m.bdd_mul c.aestronglyMeasurable (.of_forall hC)).congr (.of_forall fun x => by have := p x; dsimp only; /-> x : Cf;  this : ∏ k, Gn 1 0 (x k) ≠ 0  ⊢ (ψ x / ∏ k, Gn 1 0 (x k)) * ψ x * (g x * ∏ k, Gn 1 0 (x k)) = g x * ψ x ^ 2 -/ field_simp)
lemma inu (i c) : Integrable fun x => 1/‖x i-c‖*ψ x^2 :=
  h.dom ((hi1 (fun _ => Gn1 one_pos 0) i (Gnuc one_pos 0 c)).cg (fun x => by rw [← mul_prod_erase _ _ (mem_univ i)]; ring) rfl).i
lemma iee (i j) : Integrable fun x => 1/‖x i-x j‖*ψ x^2 := by
  by_cases e : j = i
  --> e : j = i
  · simp [e]
  --> e : ¬j = i
  exact h.dom (hi2 (fun _ => Gn1 one_pos 0) e (Geri one_pos one_pos 0 0)).i
omit h in
lemma wce (d x) (u : ℝ) : 2⁻¹*∑ i, ∑ j, 1/‖x i-x j‖*u - ∑ i, (8*(1/‖x i-zp 0‖*u)+4*(1/‖x i-zp d‖*u)) = Wc d x*u := by
  simp only [Wc, Vee, sub_mul, add_mul, mul_assoc, sum_mul]
lemma pot (d) : HI (fun x => Wc d x*ψ x^2) (Pot d ψ) :=
  ((((HI.su fun i => HI.su fun j => (h.iee i j).hi).mul 2⁻¹).sub (HI.su fun i => ((h.inu i (zp 0)).hi.mul 8).add ((h.inu i (zp d)).hi.mul 4))).cg (fun x => wce ..) rfl).i.hi
lemma hardy0 (i c) {δ : ℝ} (p : 0 < δ) : ∫ x, 1/(‖x i-c‖^2+δ)*ψ x^2 ≤ 4*∑ k, ∫ x, Dv ψ i k x^2 := by
  have H (k) := h.ibp (g := fun x => (x i k-c k)/(‖x i-c‖^2+δ)) (g' := fun x => (‖x i-c‖^2+δ-2*(x i k-c k)^2)/(‖x i-c‖^2+δ)^2) i k
    (by fun_prop (disch := intros; positivity)) (by fun_prop (disch := intros; positivity)) (fun x => by
      --> k : Fin 3;  x : Cf
      --> ⊢ HasDerivAt (fun s => (((x + s • ev i k) i).ofLp k - c.ofLp k) / (‖(x + s • ev i k) i - c‖ ^ 2 + δ)) ((‖x i - c‖ ^ 2 + δ - 2 * ((x i).ofLp k - c.ofLp k) ^ 2) / (‖x i - c‖ ^ 2 + δ) ^ 2) 0
      have a (l) := cod ((hasDerivAt_id' (x i l)).sub_const (c l)) i k
      --> a : ∀ (l : Fin 3), HasDerivAt (fun s => ((x + s • ev i k) i).ofLp l - c.ofLp l) (if i = i ∧ l = k then 1 else 0) 0
      have b := (((((a 0).fun_pow 2).fun_add ((a 1).fun_pow 2)).fun_add ((a 2).fun_pow 2)).add_const δ)
      simp only [nsq, PiLp.sub_apply]
      --> ⊢ HasDerivAt (fun s => … / ((((x + s • ev i k) i).ofLp 0 - c.ofLp 0) ^ 2 + (((x + s • ev i k) i).ofLp 1 - c.ofLp 1) ^ 2 + (((x + s • ev i k) i).ofLp 2 - c.ofLp 2) ^ 2 + δ)) ((((x i).ofLp 0 - c.ofLp 0) ^ 2 + ((x i).ofLp 1 - c.ofLp 1) ^ 2 + ((x i).ofLp 2 - c.ofLp 2) ^ 2 + δ - 2 * ((x i).ofLp k - c.ofLp k) ^ 2) / (((x i).ofLp 0 - c.ofLp 0) ^ 2 + ((x i).ofLp 1 - c.ofLp 1) ^ 2 + ((x i).ofLp 2 - c.ofLp 2) ^ 2 + δ) ^ 2) 0
      refine ((a k).div b (by positivity)).congr_deriv ?_
      fin_cases k <;> simp <;> ring)
  --> H : ∀ (k : Fin 3), HI (fun x => (‖x i - c‖ ^ 2 + δ - 2 * ((x i).ofLp k - c.ofLp k) ^ 2) / (‖x i - c‖ ^ 2 + δ) ^ 2 * ψ x ^ 2 + ((x i).ofLp k - c.ofLp k) / (‖x i - c‖ ^ 2 + δ) * (2 * Dv ψ i k x * ψ x)) 0
  have := (h.i1 (g := fun x => 1/(‖x i-c‖^2+δ)) (by fun_prop (disch := intros; positivity))).hi.le (((HI.su fun k => (h.i3 i k).hi).mul 4).add ((HI.su H).mul 2)) (fun x => by
    --> x : Cf
    --> ⊢ 1 / (‖x i - c‖ ^ 2 + δ) * ψ x ^ 2 ≤ 4 * ∑ i_1, Dv ψ i i_1 x ^ 2 + 2 * ∑ i_1, ((‖x i - c‖ ^ 2 + δ - 2 * ((x i).ofLp i_1 - c.ofLp i_1) ^ 2) / (‖x i - c‖ ^ 2 + δ) ^ 2 * ψ x ^ 2 + ((x i).ofLp i_1 - c.ofLp i_1) / (‖x i - c‖ ^ 2 + δ) * (2 * Dv ψ i i_1 x * ψ x))
    have q : 0 < ‖x i-c‖^2+δ := by positivity
    have : 0 ≤ ∑ k, (2*Dv ψ i k x+(x i k-c k)/(‖x i-c‖^2+δ)*ψ x)^2+5*δ*ψ x^2/(‖x i-c‖^2+δ)^2 := by positivity
    rw [← sub_nonneg]; refine this.trans_eq ?_
    --> ⊢ ∑ k, (2 * Dv ψ i k x + ((x i).ofLp k - c.ofLp k) / (‖x i - c‖ ^ 2 + δ) * ψ x) ^ 2 + 5 * δ * ψ x ^ 2 / (‖x i - c‖ ^ 2 + δ) ^ 2 = … - 1 / (‖x i - c‖ ^ 2 + δ) * ψ x ^ 2
    simp only [Fin.sum_univ_three]; field_simp; simp only [nsq, PiLp.sub_apply]; ring)
  --> this : ∫ (x : Cf), 1 / (‖x i - c‖ ^ 2 + δ) * ψ x ^ 2 ≤ (4 * ∑ i_1, ∫ (x : Cf), Dv ψ i i_1 x ^ 2) + 2 * ∑ i, 0
  simpa using this
lemma hardy (i c) {r : ℝ} (p : 0 < r) : ∃ a, a ≤ 4*r*∑ k, (∫ x, Dv ψ i k x^2) ∧ HI (fun x => (1/‖x i-c‖-rg r (x i-c))*ψ x^2) a := by
  have I {r} (p : 0 < r) := h.i1 (g := fun x => rg r (x i-c)) ((rgc p).comp (by fun_prop))
  --> I : ∀ {r : ℝ}, 0 < r → Integrable (fun x => rg r (x i - c) * ψ x ^ 2) volume
  refine ⟨_, ?_, ((h.inu i c).hi.sub (I p).hi).cg (fun x => by ring) rfl⟩
  --> ⊢ (∫ (x : Cf), 1 / ‖x i - c‖ * ψ x ^ 2) - ∫ (x : Cf), rg r (x i - c) * ψ x ^ 2 ≤ …
  have T : Filter.Tendsto (fun δ => ∫ x, rg δ (x i-c)*ψ x^2) (nhdsWithin 0 (Set.Ioi 0)) (nhds (∫ x, 1/‖x i-c‖*ψ x^2)) := by
    refine tendsto_integral_filter_of_dominated_convergence _ (eventually_nhdsWithin_of_forall fun δ q => (I q).1) (.of_forall fun δ => (aez i c).mono fun x n => ?_) (h.inu i c) ((aez i c).mono fun x n => ?_)
    --> δ : ℝ;  x : Cf;  n : x i ≠ c  ⊢ ‖rg δ (x i - c) * ψ x ^ 2‖ ≤ 1 / ‖x i - c‖ * ψ x ^ 2
    all_goals have q := norm_sub_pos_iff.2 n; unfold rg
    --> q : 0 < ‖x i - c‖  ⊢ ‖1 / √(‖x i - c‖ ^ 2 + δ ^ 2) * ψ x ^ 2‖ ≤ 1 / ‖x i - c‖ * ψ x ^ 2
    · rw [norm_of_nonneg (by positivity)]; gcongr; /-> ⊢ ‖x i - c‖ ≤ √(‖x i - c‖ ^ 2 + δ ^ 2) -/ exact le_sqrt_of_sq_le (by nlinarith)
    --> q : 0 < ‖x i - c‖
    --> ⊢ Filter.Tendsto (fun n => 1 / √(‖x i - c‖ ^ 2 + n ^ 2) * ψ x ^ 2) (nhdsWithin 0 (Set.Ioi 0)) (nhds (1 / ‖x i - c‖ * ψ x ^ 2))
    · exact (Continuous.tendsto' (by fun_prop (disch := intros; positivity)) _ _ (by simp)).mono_left nhdsWithin_le_nhds
  rw [sub_le_iff_le_add]
  --> ⊢ ∫ (x : Cf), 1 / ‖x i - c‖ * ψ x ^ 2 ≤ (4 * r * ∑ k, ∫ (x : Cf), Dv ψ i k x ^ 2) + …
  refine le_of_tendsto T (eventually_nhdsWithin_of_forall fun δ (q : 0 < δ) => ?_)
  --> δ : ℝ;  q : 0 < δ  ⊢ ∫ (x : Cf), rg δ (x i - c) * ψ x ^ 2 ≤ …
  have := (I q).hi.le ((I p).hi.add ((h.i1 (g := fun x => 1/(‖x i-c‖^2+δ^2)) (by fun_prop (disch := intros; positivity))).hi.mul r)) (fun x => by
    --> x : Cf
    --> ⊢ rg δ (x i - c) * ψ x ^ 2 ≤ rg r (x i - c) * ψ x ^ 2 + r * (1 / (‖x i - c‖ ^ 2 + δ ^ 2) * ψ x ^ 2)
    unfold rg
    --> ⊢ 1 / √(‖x i - c‖ ^ 2 + δ ^ 2) * ψ x ^ 2 ≤ 1 / √(‖x i - c‖ ^ 2 + r ^ 2) * ψ x ^ 2 + …
    have e := sq_sqrt (by positivity : 0 ≤ ‖x i-c‖^2+δ^2)
    --> e : √(‖x i - c‖ ^ 2 + δ ^ 2) ^ 2 = ‖x i - c‖ ^ 2 + δ ^ 2
    have s0 : 0 < √(‖x i-c‖^2+δ^2) := by positivity
    generalize √(‖x i-c‖^2+δ^2) = s at *
    --> s : ℝ;  e : s ^ 2 = ‖x i - c‖ ^ 2 + δ ^ 2;  s0 : 0 < s
    --> ⊢ 1 / s * ψ x ^ 2 ≤ 1 / √(‖x i - c‖ ^ 2 + r ^ 2) * ψ x ^ 2 + r * (1 / (‖x i - c‖ ^ 2 + δ ^ 2) * ψ x ^ 2)
    have a : 1/(s+r) ≤ 1/√(‖x i-c‖^2+r^2) := by gcongr; /-> ⊢ √(‖x i - c‖ ^ 2 + r ^ 2) ≤ s + r -/ exact sqrt_le_iff.2 ⟨by positivity, by nlinarith⟩
    have b : 1/s ≤ 1/(s+r)+r/s^2 := by field_simp; /-> ⊢ s * (s + r) ≤ s ^ 2 + r * (s + r) -/ nlinarith
    rw [← e]; /-> ⊢ 1 / s * ψ x ^ 2 ≤ 1 / √(‖x i - c‖ ^ 2 + r ^ 2) * ψ x ^ 2 + r * (1 / s ^ 2 * ψ x ^ 2) -/ linear_combination ψ x^2*(a+b))
  --> this : ∫ (x : Cf), rg δ (x i - c) * ψ x ^ 2 ≤ (∫ (x : Cf), rg r (x i - c) * ψ x ^ 2) + r * ∫ (x : Cf), 1 / (‖x i - c‖ ^ 2 + δ ^ 2) * ψ x ^ 2
  linear_combination this + r*h.hardy0 i c (pow_pos q 2)
lemma err (d) {r : ℝ} (p : 0 < r) : ∃ a, a ≤ 96*r*Kin ψ ∧ HI (fun x => (∑ i, (8*(1/‖x i-zp 0‖-rg r (x i-zp 0))+4*(1/‖x i-zp d‖-rg r (x i-zp d))))*ψ x^2) a := by
  choose a l H using fun i c => h.hardy i c p
  --> a : Fin 12 → Space → ℝ
  --> l : ∀ (i : Fin 12) (c : Space), a i c ≤ 4 * r * ∑ k, ∫ (x : Cf), Dv ψ i k x ^ 2
  --> H : ∀ (i : Fin 12) (c : Space), HI (fun x => (1 / ‖x i - c‖ - rg r (x i - c)) * ψ x ^ 2) (a i c)
  refine ⟨_, ?_, (HI.su fun i => ((H i (zp 0)).mul 8).add ((H i (zp d)).mul 4)).cg (fun x => by rw [sum_mul]; sc; ring) rfl⟩
  --> ⊢ ∑ i, (8 * a i (zp 0) + 4 * a i (zp d)) ≤ 96 * r * Kin ψ
  rw [Kin, mul_sum, mul_sum]; /-> ⊢ ∑ i, (8 * a i (zp 0) + 4 * a i (zp d)) ≤ ∑ i, 96 * r * (2⁻¹ * ∑ k, ∫ (x : Cf), Dv ψ i k x ^ 2) -/ exact sum_le_sum fun i _ => by linarith [l i (zp 0), l i (zp d)]
lemma crude (d) : -13824 ≤ Kin ψ+Pot d ψ := by
  obtain ⟨a, l, H⟩ := h.err d (r := 1/96) (by norm_num)
  --> a : ℝ;  l : a ≤ 96 * (1 / 96) * Kin ψ
  --> H : HI (fun x => (∑ i, (8 * (1 / ‖x i - zp 0‖ - rg (1 / 96) (x i - zp 0)) + 4 * (1 / ‖x i - zp d‖ - rg (1 / 96) (x i - zp d)))) * ψ x ^ 2) a
  have b (p) : rg (1/96) p ≤ 96 := by
    have : 1/96 ≤ √(‖p‖^2+(1/96)^2) := le_sqrt_of_sq_le (by nlinarith)
    rw [rg, div_le_iff₀ (by positivity)]; /-> ⊢ 1 ≤ 96 * √(‖p‖ ^ 2 + (1 / 96) ^ 2) -/ linarith
  have := (h.one.mul (-13824)).le ((h.pot d).add H) fun x => by
    --> x : Cf
    --> ⊢ -13824 * ψ x ^ 2 ≤ Wc d x * ψ x ^ 2 + (∑ i, (8 * (1 / ‖x i - zp 0‖ - rg (1 / 96) (x i - zp 0)) + 4 * (1 / ‖x i - zp d‖ - rg (1 / 96) (x i - zp d)))) * ψ x ^ 2
    have v : 0 ≤ Vee x := by unfold Vee; /-> ⊢ 0 ≤ 2⁻¹ * ∑ i, ∑ j, 1 / ‖x i - x j‖ -/ positivity
    have := sum_le_sum fun (i : Fin 12) (_ : i ∈ univ) => (by linarith [b (x i-zp 0), b (x i-zp d)] : 8*(1/‖x i-zp 0‖)+4*(1/‖x i-zp d‖) - 1152 ≤ 8*(1/‖x i-zp 0‖-rg (1/96) (x i-zp 0))+4*(1/‖x i-zp d‖-rg (1/96) (x i-zp d)))
    --> this : ∑ i, (8 * (1 / ‖x i - zp 0‖) + 4 * (1 / ‖x i - zp d‖) - 1152) ≤ ∑ i, (8 * (1 / ‖x i - zp 0‖ - rg (1 / 96) (x i - zp 0)) + 4 * (1 / ‖x i - zp d‖ - rg (1 / 96) (x i - zp d)))
    rw [sum_sub_distrib] at this; simp only [sum_const, card_univ, Fintype.card_fin, nsmul_eq_mul] at this
    --> this : ∑ x_1, (8 * (1 / ‖x x_1 - zp 0‖) + 4 * (1 / ‖x x_1 - zp d‖)) - ↑12 * 1152 ≤ …
    unfold Wc; /-> ⊢ -13824 * ψ x ^ 2 ≤ (Vee x - ∑ i, (8 * (1 / ‖x i - zp 0‖) + 4 * (1 / ‖x i - zp d‖))) * ψ x ^ 2 + … -/ linear_combination ψ x^2*(this+v)
  --> this : -13824 * 1 ≤ Pot d ψ + a
  linarith
lemma energy {t} (p : 0 < t) : (molecule 12 6 [(8, zp 0), (4, zp t)]).energy ψ = Kin ψ+Pot t ψ+32/t := by
  refine (((((HI.su fun i => HI.su fun k => (h.i3 i k).hi).mul 2⁻¹).add (h.pot t)).add (h.one.mul (32/t))).cg (fun x => ?_) (by rw [mul_one, Kin])).e
  --> x : Cf
  --> ⊢ 2⁻¹ * ∑ i, ∑ i_1, Dv ψ i i_1 x ^ 2 + Wc t x * ψ x ^ 2 + 32 / t * ψ x ^ 2 = kinetic ….mass ψ x + (molecule 12 6 [(8, zp 0), (4, zp t)]).potential x * ψ x ^ 2
  have n : ‖zp 0-zp t‖ = t := by rw [← sq_eq_sq₀ (norm_nonneg _) p.le, nsq]; /-> ⊢ (zp 0 - zp t).ofLp 0 ^ 2 + (zp 0 - zp t).ofLp 1 ^ 2 + (zp 0 - zp t).ofLp 2 ^ 2 = t ^ 2 -/ simp [zp]
  have v : ∑ i, ∑ j ∈ Iio i, 1/‖x i-x j‖ = Vee x := by
    have a (i j : Fin 12) : 1/‖x i-x j‖ = (if j < i then 1/‖x i-x j‖ else 0) + (if i < j then 1/‖x j-x i‖ else 0) := by
      rcases lt_trichotomy i j with h|h|h
      --> h : i < j
      · simp [h, h.not_gt, norm_sub_rev]
      --> h : i = j
      · simp [h]
      --> h : j < i
      · simp [h, h.not_gt]
    rw [Vee, sum_congr rfl fun i (_ : i ∈ univ) => sum_congr rfl fun j (_ : j ∈ univ) => a i j]
    --> ⊢ ∑ i, ∑ j < i, 1 / ‖x i - x j‖ = 2⁻¹ * ∑ i, ∑ j, ((if j < i then 1 / ‖x i - x j‖ else 0) + if i < j then 1 / ‖x j - x i‖ else 0)
    simp only [sum_add_distrib]; rw [sum_comm (f := fun i j => if i < j then 1/‖x j-x i‖ else 0)]
    --> ⊢ ∑ i, ∑ j < i, 1 / ‖x i - x j‖ = 2⁻¹ * ((∑ x_1, ∑ x_2, if x_2 < x_1 then 1 / ‖x x_1 - x x_2‖ else 0) + ∑ y, ∑ x_1, if x_1 < y then 1 / ‖x y - x x_1‖ else 0)
    simp only [← sum_filter, filter_gt_eq_Iio]; /-> ⊢ ∑ i, ∑ j < i, 1 / ‖x i - x j‖ = 2⁻¹ * (∑ i, ∑ j < i, 1 / ‖x i - x j‖ + ∑ i, ∑ j < i, 1 / ‖x i - x j‖) -/ ring
  simp only [molecule, kinetic, coulomb, nuclearRepulsion, List.map, List.sum_cons, List.sum_nil, n, sum_sub_distrib, v, Wc, ← sum_div, Dv, ev, ek, add_zero, mul_one_div]; /-> ⊢ 2⁻¹ * ∑ i, ∑ i_1, (fderiv ℝ ψ x) (Pi.single i (EuclideanSpace.single i_1 1)) ^ 2 + (Vee x - ∑ x_1, (8 / ‖x x_1 - zp 0‖ + 4 / ‖x x_1 - zp t‖)) * ψ x ^ 2 + 32 / t * ψ x ^ 2 = (∑ i, ∑ i_1, (fderiv ℝ ψ x) (Pi.single i (EuclideanSpace.single i_1 1)) ^ 2) / (2 * 1) + (Vee x - ∑ x_1, (8 / ‖x x_1 - zp 0‖ + 4 / ‖x x_1 - zp t‖) + 8 * 4 / t) * ψ x ^ 2 -/ ring
lemma var {t} (p : 0 < t) : curve t ≤ Kin ψ+Pot t ψ+32/t := by
  rw [← h.energy p]
  --> ⊢ curve t ≤ (molecule 12 6 [(8, zp 0), (4, zp t)]).energy ψ
  refine csInf_le ⟨-13824+32/t, ?_⟩ ⟨ψ, ⟨h.d, h.s, h.p, h.n⟩, rfl⟩
  --> ⊢ -13824 + 32 / t ∈ lowerBounds ((molecule 12 6 [(8, !₂[0, 0, 0]), (4, !₂[0, 0, t])]).energy '' {ψ | (molecule 12 6 [(8, !₂[0, 0, 0]), (4, !₂[0, 0, t])]).IsState ψ})
  rintro _ ⟨f, ⟨a, b, c, d⟩, rfl⟩
  --> f : (Fin 12 → Space) → ℝ;  a : ContDiff ℝ (↑⊤) f;  b : HasCompactSupport f
  --> c : (molecule 12 6 [(8, !₂[0, 0, 0]), (4, !₂[0, 0, t])]).Allowed f
  --> d : ∫ (x : Fin 12 → Space), f x ^ 2 = 1
  --> ⊢ -13824 + 32 / t ≤ (molecule 12 6 [(8, !₂[0, 0, 0]), (4, !₂[0, 0, t])]).energy f
  have k : St f := ⟨a, b, c, d⟩
  exact le_of_le_of_eq (by linarith [k.crude t]) (k.energy p).symm
lemma low {t a} (p : 0 < t) (H : ∀ f, St f → a ≤ Kin f+Pot t f+32/t) : a ≤ curve t := by
  refine le_csInf ⟨_, ψ, ⟨h.d, h.s, h.p, h.n⟩, rfl⟩ ?_
  --> ⊢ ∀ b ∈ (molecule 12 6 [(8, !₂[0, 0, 0]), (4, !₂[0, 0, t])]).energy '' {ψ | (molecule 12 6 [(8, !₂[0, 0, 0]), (4, !₂[0, 0, t])]).IsState ψ}, a ≤ b
  rintro _ ⟨f, ⟨a, b, c, d⟩, rfl⟩
  --> H : ∀ (f : Cf → ℝ), St f → a✝ ≤ Kin f + Pot t f + 32 / t;  f : (Fin 12 → Space) → ℝ
  --> a : ContDiff ℝ (↑⊤) f;  b : HasCompactSupport f
  --> c : (molecule 12 6 [(8, !₂[0, 0, 0]), (4, !₂[0, 0, t])]).Allowed f
  --> d : ∫ (x : Fin 12 → Space), f x ^ 2 = 1
  --> ⊢ a✝ ≤ (molecule 12 6 [(8, !₂[0, 0, 0]), (4, !₂[0, 0, t])]).energy f
  have k : St f := ⟨a, b, c, d⟩
  exact (H f k).trans_eq (k.energy p).symm
end St
lemma Kin0 (ψ) : 0 ≤ Kin ψ := by unfold Kin; /-> ⊢ 0 ≤ 2⁻¹ * ∑ i, ∑ k, ∫ (x : Cf), Dv ψ i k x ^ 2 -/ positivity
structure Dif (P b b' b'' : ℝ → ℝ) : Prop where
  s : ContDiff ℝ (⊤:ℕ∞) P
  d : ∀ z, HasDerivAt P (b z) z
  d1 : ∀ z, HasDerivAt b (b' z) z
  d2 : ∀ z, HasDerivAt b' (b'' z) z
  l : ∃ e > 0, ∀ z, e ≤ b z
lemma cdd {f g : ℝ → ℝ} (s : ContDiff ℝ (⊤:ℕ∞) f) (d : ∀ z, HasDerivAt f (g z) z) : ContDiff ℝ (⊤:ℕ∞) g := by
  rw [← funext fun z => (d z).deriv]; /-> ⊢ ContDiff ℝ (↑⊤) (deriv f) -/ exact (contDiff_infty_iff_deriv.1 s).2
lemma Dif.p {P b b' b''} (h : Dif P b b' b'') (z) : 0 < b z := by obtain ⟨e, p, l⟩ := h.l; /-> e : ℝ;  p : e > 0;  l : ∀ (z : ℝ), e ≤ b z -/ exact p.trans_le (l z)
lemma Dif.inv {P b b' b''} (h : Dif P b b' b'') : ∃ Q : ℝ → ℝ, ContDiff ℝ (⊤:ℕ∞) Q ∧ (∀ z, Q (P z) = z) ∧ ∀ z, P (Q z) = z := by
  obtain ⟨e, p, l⟩ := h.l
  --> e : ℝ;  p : e > 0;  l : ∀ (z : ℝ), e ≤ b z
  have m := mul_sub_le_image_sub_of_le_deriv (fun z => (h.d z).differentiableAt) (C := e) fun z => (h.d z).deriv ▸ l z
  --> m : ∀ ⦃x y : ℝ⦄, x ≤ y → e * (y - x) ≤ P y - P x
  have s : Function.Surjective P := fun y => by
    --> y : ℝ  ⊢ ∃ a, P a = y
    have q : 0 ≤ |y-P 0|/e := by positivity
    have w : e*(|y-P 0|/e) = |y-P 0| := by field_simp
    exact intermediate_value_univ (-(|y-P 0|/e)) (|y-P 0|/e) h.s.continuous ⟨by linarith [m (neg_nonpos.2 q), neg_abs_le (y-P 0)], by linarith [m q, le_abs_self (y-P 0)]⟩
  let H := ((strictMono_of_hasDerivAt_pos h.d h.p).orderIsoOfSurjective P s).toHomeomorph
  exact ⟨H.symm, H.contDiff_symm_deriv (fun z => (h.p z).ne') h.d h.s, H.symm_apply_apply, H.apply_symm_apply⟩
lemma Dlin {a : ℝ} (h : 0 < a) : Dif (fun z => a*z) (fun _ => a) (fun _ => 0) (fun _ => 0) :=
  ⟨by fun_prop, fun z => by simpa using (hasDerivAt_id' z).const_mul a, fun _ => hasDerivAt_const _ _, fun _ => hasDerivAt_const _ _, a, h, fun _ => le_rfl⟩
def th (P : Fin 3 → ℝ → ℝ) (p : Space) : Space := WithLp.toLp 2 fun k => P k (p k)
def Th (P : Fin 3 → ℝ → ℝ) (x : Cf) : Cf := fun i => th P (x i)
lemma cdc (i : Fin 12) (k : Fin 3) : ContDiff ℝ (⊤:ℕ∞) fun x : Cf => x i k := by fun_prop
lemma Ths {P} (h : ∀ k, ContDiff ℝ (⊤:ℕ∞) (P k)) : ContDiff ℝ (⊤:ℕ∞) (Th P) := contDiff_pi.2 fun i => (contDiff_piLp 2).2 fun k => (h k).comp (cdc i k)
def Trn (P b b'' : Fin 3 → ℝ → ℝ) (ψ φ : Cf → ℝ) : Prop := St φ ∧ (∀ (W : Cf → ℝ) a, HI (fun x => W x*φ x^2) a → HI (fun x => W (Th P x)*ψ x^2) a) ∧
  ∀ i k, ∃ a, ∫ x, Dv φ i k x^2 ≤ a ∧ HI (fun x => 1/b k (x i k)^2*Dv ψ i k x^2+b'' k (x i k)/(2*b k (x i k)^3)*ψ x^2) a
lemma St.trn {ψ} (h : St ψ) {P b b' b'' : Fin 3 → ℝ → ℝ} (H : ∀ k, Dif (P k) (b k) (b' k) (b'' k)) : ∃ φ, Trn P b b'' ψ φ := by
  choose Q sQ QP PQ using fun k => (H k).inv
  --> Q : Fin 3 → ℝ → ℝ;  sQ : ∀ (k : Fin 3), ContDiff ℝ (↑⊤) (Q k)
  --> QP : ∀ (k : Fin 3) (z : ℝ), Q k (P k z) = z;  PQ : ∀ (k : Fin 3) (z : ℝ), P k (Q k z) = z
  have qp (x) : Th Q (Th P x) = x := by ext i k; /-> i : Fin 12;  k : Fin 3  ⊢ (Th Q (Th P x) i).ofLp k = (x i).ofLp k -/ exact QP _ _
  have pq (x) : Th P (Th Q x) = x := by ext i k; /-> i : Fin 12;  k : Fin 3  ⊢ (Th P (Th Q x) i).ofLp k = (x i).ofLp k -/ exact PQ _ _
  have sb k := cdd (H k).s (H k).d
  --> sb : ∀ (k : Fin 3), ContDiff ℝ (↑⊤) (b k)
  have p k := (H k).p
  --> p : ∀ (k : Fin 3) (z : ℝ), 0 < b k z
  let l : Cf → ℝ := fun x => ∑ i, ∑ k, log (b k (x i k))
  have sl : ContDiff ℝ (⊤:ℕ∞) l := ContDiff.sum fun i _ => ContDiff.sum fun k _ => ((sb k).comp (cdc i k)).log fun x => (p _ _).ne'
  have cv (F : Cf → ℝ) (a) : HI F a ↔ HI (fun x => exp (l x)*F (Th P x)) a := by
    let M (y : Space) : Space →L[ℝ] Space := (Matrix.toLpLin 2 2 (Matrix.diagonal fun k => b k (y k))).toContinuousLinearMap
    have dM (y) : HasFDerivAt (th P) (M y) y := by
      rw [← hasFDerivWithinAt_univ, hasFDerivWithinAt_piLp]; intro k
      --> k : Fin 3
      --> ⊢ HasFDerivWithinAt (fun x => (th P x).ofLp k) (PiLp.proj 2 (fun x => ℝ) k ∘SL M y) Set.univ y
      refine (((H k).d (y k)).comp_hasFDerivAt y (PiLp.hasFDerivAt_apply 2 y k)).hasFDerivWithinAt.congr_fderiv ?_
      --> ⊢ b k (y.ofLp k) • PiLp.proj 2 (fun x => ℝ) k = PiLp.proj 2 (fun x => ℝ) k ∘SL M y
      ext v; /-> v : Space  ⊢ (b k (y.ofLp k) • PiLp.proj 2 (fun x => ℝ) k) v = (PiLp.proj 2 (fun x => ℝ) k ∘SL M y) v -/ simp [M, Matrix.mulVec_diagonal]
    let L (x : Cf) : Cf →L[ℝ] Cf := .pi fun i => (M (x i)).comp (.proj i)
    have dL (x) (_ : x ∈ Set.univ) : HasFDerivWithinAt (Th P) (L x) Set.univ x := (hasFDerivAt_pi.2 fun i => (dM (x i)).comp x (hasFDerivAt_apply i x)).hasFDerivWithinAt
    have de (x) : |(L x).det| = exp (l x) := by
      rw [← abs_of_pos (exp_pos (l x)), ContinuousLinearMap.det_pi]; simp only [l, exp_sum, exp_log (p _ _)]
      --> ⊢ |∏ i, (M (x i)).det| = |∏ x_1, ∏ x_2, b x_2 ((x x_1).ofLp x_2)|
      congr 1; refine prod_congr rfl fun i _ => ?_
      --> i : Fin 12;  x✝ : i ∈ univ  ⊢ (M (x i)).det = ∏ x_1, b x_1 ((x i).ofLp x_1)
      simp [M, ContinuousLinearMap.det, Matrix.toLpLin_eq_toLin]
    have a1 := integral_image_eq_integral_abs_det_fderiv_smul volume .univ dL (Function.LeftInverse.injective qp).injOn F
    --> a1 : ∫ (x : Cf) in Th P '' Set.univ, F x = ∫ (x : Cf) in Set.univ, |(L x).det| • F (Th P x)
    have a2 := integrableOn_image_iff_integrableOn_abs_det_fderiv_smul volume .univ dL (Function.LeftInverse.injective qp).injOn F
    --> a2 : IntegrableOn F (Th P '' Set.univ) volume ↔ IntegrableOn (fun x => |(L x).det| • F (Th P x)) Set.univ volume
    simp only [Set.image_univ, (Function.RightInverse.surjective pq).range_eq, de, IntegrableOn, Measure.restrict_univ, smul_eq_mul] at a1 a2
    --> a1 : ∫ (x : Cf), F x = ∫ (x : Cf), rexp (l x) * F (Th P x)
    --> a2 : Integrable F volume ↔ Integrable (fun x => rexp (l x) * F (Th P x)) volume
    exact ⟨fun h => ⟨a2.1 h.i, a1.symm.trans h.e⟩, fun h => ⟨a2.2 h.i, a1.trans h.e⟩⟩
  let φ : Cf → ℝ := fun y => exp (-l (Th Q y)/2)*ψ (Th Q y)
  have e (x) : φ (Th P x) = exp (-l x/2)*ψ x := by simp only [φ, qp]
  have e2 (x) (u : ℝ) : exp (l x)*(exp (-l x/2)*u)^2 = u^2 := by
    rw [mul_pow, ← mul_assoc, sq, ← exp_add, ← exp_add, show l x+(-l x/2+ -l x/2) = 0 by ring]; /-> ⊢ rexp 0 * u ^ 2 = u ^ 2 -/ simp
  have S : St φ := by
    refine ⟨((sl.neg.div_const 2).exp.mul h.d).comp (Ths sQ), ?_, fun i j n s x => ?_, ((cv _ 1).2 (h.one.cg (fun x => by rw [e, e2]) rfl)).e⟩
    --> ⊢ HasCompactSupport φ
    · exact (h.s.comp_homeomorph ⟨⟨Th Q, Th P, pq, qp⟩, (Ths sQ).continuous, (Ths fun k => (H k).s).continuous⟩).mul_left
    --> i j : Fin 12;  n : i ≠ j;  s : ↑i < 6 ↔ ↑j < 6;  x : Fin 12 → Space
    --> ⊢ φ (x ∘ ⇑(Equiv.swap i j)) = -φ x
    · have a : l (Th Q x ∘ Equiv.swap i j) = l (Th Q x) := Equiv.sum_comp (Equiv.swap i j) fun i => ∑ k, log (b k (Th Q x i k))
      change exp (-l (Th Q x ∘ Equiv.swap i j)/2)*ψ (Th Q x ∘ Equiv.swap i j) = _
      --> ⊢ rexp (-l (Th Q x ∘ ⇑(Equiv.swap i j)) / 2) * ψ (Th Q x ∘ ⇑(Equiv.swap i j)) = -φ x
      rw [a, h.p i j n s, mul_neg]
  refine ⟨φ, S, fun W a k => ((cv _ _).1 k).cg (fun x => by rw [e, mul_left_comm, e2]) rfl, fun i k => ?_⟩
  --> i : Fin 12;  k : Fin 3
  --> ⊢ ∃ a, ∫ (x : Cf), Dv φ i k x ^ 2 ≤ a ∧ HI (fun x => 1 / b k ((x i).ofLp k) ^ 2 * Dv ψ i k x ^ 2 + b'' k ((x i).ofLp k) / (2 * b k ((x i).ofLp k) ^ 3) * ψ x ^ 2) a
  have D (x) : Dv φ i k (Th P x) = exp (-l x/2)*((Dv ψ i k x-b' k (x i k)/b k (x i k)/2*ψ x)/b k (x i k)) := by
    have d1 : HasDerivAt (fun s : ℝ => l (x+s•ev i k)) (b' k (x i k)/b k (x i k)) 0 :=
      (HasDerivAt.fun_sum fun j _ => HasDerivAt.fun_sum fun m _ => cod (((H m).d1 (x j m)).log (p _ _).ne') i k).congr_deriv (by simp [ite_and])
    have d2 := (d1.fun_neg.div_const 2).exp.fun_mul (lnd h.d x (ev i k))
    --> d2 : HasDerivAt (fun i_1 => rexp (-l (x + i_1 • ev i k) / 2) * ψ (x + i_1 • ev i k)) (rexp (-l (x + 0 • ev i k) / 2) * (-(b' k ((x i).ofLp k) / b k ((x i).ofLp k)) / 2) * ψ (x + 0 • ev i k) + rexp (-l (x + 0 • ev i k) / 2) * (fderiv ℝ ψ x) (ev i k)) 0
    have d3 := (lnd S.d (Th P x) (ev i k)).comp_of_eq 0 ((cod ((H k).d (x i k)) i k).sub_const (P k (x i k))) (by simp)
    --> d3 : HasDerivAt ((fun s => φ (Th P x + s • ev i k)) ∘ fun x_1 => P k (((x + x_1 • ev i k) i).ofLp k) - P k ((x i).ofLp k)) ((fderiv ℝ φ (Th P x)) (ev i k) * if i = i ∧ k = k then b k ((x i).ofLp k) else 0) 0
    have := d2.unique (d3.congr_of_eventuallyEq (.of_forall fun s => by
      --> s : ℝ
      --> ⊢ (fun i_1 => rexp (-l (x + i_1 • ev i k) / 2) * ψ (x + i_1 • ev i k)) s = ((fun s => φ (Th P x + s • ev i k)) ∘ fun x_1 => P k (((x + x_1 • ev i k) i).ofLp k) - P k ((x i).ofLp k)) s
      dsimp only [Function.comp]; rw [← e]; congr 1; ext j m; rw [eva]; simp only [Th, th, eva]
      --> j : Fin 12;  m : Fin 3
      --> ⊢ P m ((x j).ofLp m + if j = i ∧ m = k then s else 0) = P m ((x j).ofLp m) + if j = i ∧ m = k then P k ((x i).ofLp k + if True ∧ True then s else 0) - P k ((x i).ofLp k) else 0
      by_cases q : j = i ∧ m = k
      --> q : j = i ∧ m = k
      · simp [q.1, q.2]
      --> q : ¬(j = i ∧ m = k)
      · simp [q]))
    --> this : rexp (-l (x + 0 • ev i k) / 2) * (-(b' k ((x i).ofLp k) / b k ((x i).ofLp k)) / 2) * ψ (x + 0 • ev i k) + rexp (-l (x + 0 • ev i k) / 2) * (fderiv ℝ ψ x) (ev i k) = (fderiv ℝ φ (Th P x)) (ev i k) * if i = i ∧ k = k then b k ((x i).ofLp k) else 0
    simp only [zero_smul, add_zero, and_self, if_true] at this
    --> this : rexp (-l x / 2) * … * ψ x + rexp (-l x / 2) * (fderiv ℝ ψ x) (ev i k) = (fderiv ℝ φ (Th P x)) (ev i k) * b k ((x i).ofLp k)
    rw [← mul_div_assoc, eq_div_iff (p _ _).ne']; unfold Dv; /-> ⊢ (fderiv ℝ φ (Th P x)) (ev i k) * b k ((x i).ofLp k) = rexp (-l x / 2) * ((fderiv ℝ ψ x) (ev i k) - …) -/ linear_combination -this
  have c0 := (sb k).continuous
  --> c0 : Continuous (b k)
  have c1 := (cdd (sb k) (H k).d1).continuous
  --> c1 : Continuous (b' k)
  have c2 := (cdd (cdd (sb k) (H k).d1) (H k).d2).continuous
  --> c2 : Continuous (b'' k)
  have n z := (p k z).ne'
  --> n : ∀ (z : ℝ), b k z ≠ 0
  have I := (h.i2 (g := fun x => 1/b k (x i k)^2) (by fun_prop (disch := simp [n])) i k).hi.add (h.i1 (g := fun x => b'' k (x i k)/(2*b k (x i k)^3)) (by fun_prop (disch := simp [n]))).hi
  --> I : HI (fun x => 1 / b k ((x i).ofLp k) ^ 2 * Dv ψ i k x ^ 2 + b'' k ((x i).ofLp k) / (2 * b k ((x i).ofLp k) ^ 3) * ψ x ^ 2) ((∫ (x : Cf), 1 / b k ((x i).ofLp k) ^ 2 * Dv ψ i k x ^ 2) + ∫ (x : Cf), b'' k ((x i).ofLp k) / (2 * b k ((x i).ofLp k) ^ 3) * ψ x ^ 2)
  have B := h.ibp (g := fun x => b' k (x i k)/b k (x i k)^3) (g' := fun x => b'' k (x i k)/b k (x i k)^3-3*b' k (x i k)^2/b k (x i k)^4) i k (by fun_prop (disch := simp [n])) (by fun_prop (disch := simp [n])) fun x =>
    (cod (((H k).d2 (x i k)).fun_div (((H k).d1 _).fun_pow 3) (by simp [n])) i k).congr_deriv (by have := n (x i k); simp; /-> x : Cf;  this : b k ((x i).ofLp k) ≠ 0  ⊢ (b'' k ((x i).ofLp k) * b k ((x i).ofLp k) ^ 3 - b' k ((x i).ofLp k) * (3 * b k ((x i).ofLp k) ^ 2 * b' k ((x i).ofLp k))) / (b k ((x i).ofLp k) ^ 3) ^ 2 = b'' k ((x i).ofLp k) / b k ((x i).ofLp k) ^ 3 - 3 * b' k ((x i).ofLp k) ^ 2 / b k ((x i).ofLp k) ^ 4 -/ field_simp)
  --> B : HI (fun x => (b'' k ((x i).ofLp k) / b k ((x i).ofLp k) ^ 3 - 3 * b' k ((x i).ofLp k) ^ 2 / b k ((x i).ofLp k) ^ 4) * ψ x ^ 2 + b' k ((x i).ofLp k) / b k ((x i).ofLp k) ^ 3 * (2 * Dv ψ i k x * ψ x)) 0
  refine ⟨_, ?_, I⟩
  --> ⊢ ∫ (x : Cf), Dv φ i k x ^ 2 ≤ (∫ (x : Cf), …) + ∫ (x : Cf), …
  have := ((cv _ _).1 (S.i3 i k).hi).le (I.sub (B.mul (1/2))) fun x => by
    --> x : Cf
    --> ⊢ rexp (l x) * Dv φ i k (Th P x) ^ 2 ≤ … + … - 1 / 2 * ((b'' k ((x i).ofLp k) / b k ((x i).ofLp k) ^ 3 - 3 * b' k ((x i).ofLp k) ^ 2 / b k ((x i).ofLp k) ^ 4) * ψ x ^ 2 + b' k ((x i).ofLp k) / b k ((x i).ofLp k) ^ 3 * (2 * Dv ψ i k x * ψ x))
    rw [D, e2]; /-> ⊢ ((Dv ψ i k x - b' k ((x i).ofLp k) / b k ((x i).ofLp k) / 2 * ψ x) / b k ((x i).ofLp k)) ^ 2 ≤ … -/ linear_combination 5/4*sq_nonneg (b' k (x i k)*ψ x/b k (x i k)^2)
  --> this : ∫ (x : Cf), Dv φ i k x ^ 2 ≤ ((∫ (x : Cf), 1 / b k ((x i).ofLp k) ^ 2 * Dv ψ i k x ^ 2) + ∫ (x : Cf), b'' k ((x i).ofLp k) / (2 * b k ((x i).ofLp k) ^ 3) * ψ x ^ 2) - 1 / 2 * 0
  linarith
lemma St.scale {ψ} (h : St ψ) {s : ℝ} (p : 0 < s) (d) : ∃ φ, St φ ∧ Kin φ ≤ 1/s^2*Kin ψ ∧ Pot (s*d) φ = 1/s*Pot d ψ := by
  obtain ⟨φ, S, W, K⟩ := h.trn fun _ => Dlin p
  --> φ : Cf → ℝ;  S : St φ
  --> W : ∀ (W : Cf → ℝ) (a : ℝ), HI (fun x => W x * φ x ^ 2) a → HI (fun x => W (Th (fun x z => s * z) x) * ψ x ^ 2) a
  --> K : ∀ (i : Fin 12) (k : Fin 3), ∃ a, ∫ (x : Cf), Dv φ i k x ^ 2 ≤ a ∧ HI (fun x => 1 / (fun x x_1 => s) k ((x i).ofLp k) ^ 2 * Dv ψ i k x ^ 2 + (fun x x_1 => 0) k ((x i).ofLp k) / (2 * (fun x x_1 => s) k ((x i).ofLp k) ^ 3) * ψ x ^ 2) a
  refine ⟨φ, S, ?_, ?_⟩
  --> ⊢ Kin φ ≤ 1 / s ^ 2 * Kin ψ
  · simp only [Kin, mul_sum]; refine sum_le_sum fun i _ => sum_le_sum fun k _ => ?_
    --> i : Fin 12;  x✝¹ : i ∈ univ;  k : Fin 3;  x✝ : k ∈ univ
    --> ⊢ 2⁻¹ * ∫ (x : Cf), Dv φ i k x ^ 2 ≤ 1 / s ^ 2 * (2⁻¹ * ∫ (x : Cf), Dv ψ i k x ^ 2)
    obtain ⟨a, l, H⟩ := K i k
    --> a : ℝ;  l : ∫ (x : Cf), Dv φ i k x ^ 2 ≤ a
    --> H : HI (fun x => 1 / (fun x x_1 => s) k ((x i).ofLp k) ^ 2 * Dv ψ i k x ^ 2 + (fun x x_1 => 0) k ((x i).ofLp k) / (2 * (fun x x_1 => s) k ((x i).ofLp k) ^ 3) * ψ x ^ 2) a
    have := H.le ((h.i3 i k).hi.mul (1/s^2)) (by simp)
    --> this : a ≤ 1 / s ^ 2 * ∫ (x : Cf), Dv ψ i k x ^ 2
    linarith
  --> ⊢ Pot (s * d) φ = 1 / s * Pot d ψ
  · refine (W _ _ (S.pot _)).e.symm.trans (((h.pot d).mul _).cg (fun x => ?_) rfl).e
    --> x : Cf  ⊢ 1 / s * (Wc d x * ψ x ^ 2) = Wc (s * d) (Th (fun x z => s * z) x) * ψ x ^ 2
    have a (i) : Th (fun _ z => s*z) x i = s•x i := rfl
    --> a : ∀ (i : Fin 12), Th (fun x z => s * z) x i = s • x i
    have b (d) : zp (s*d) = s•zp d := by ext k; /-> k : Fin 3  ⊢ (zp (s * d)).ofLp k = (s • zp d).ofLp k -/ fin_cases k <;> simp [zp]
    have n (u v : Space) : 1/‖s•u-s•v‖ = 1/s*(1/‖u-v‖) := by rw [← smul_sub, norm_smul, norm_of_nonneg p.le]; /-> ⊢ 1 / (s * ‖u - v‖) = 1 / s * (1 / ‖u - v‖) -/ ring
    have z := fun u => n u (zp 0)
    --> z : ∀ (u : Space), 1 / ‖s • u - s • zp 0‖ = 1 / s * (1 / ‖u - zp 0‖)
    rw [← b, mul_zero] at z
    --> z : ∀ (u : Space), 1 / ‖s • u - zp 0‖ = 1 / s * (1 / ‖u - zp 0‖)
    simp only [Wc, Vee, a, b, n, z, sum_add_distrib, ← mul_sum]; /-> ⊢ 1 / s * ((2⁻¹ * ∑ i, ∑ j, 1 / ‖x i - x j‖ - (8 * ∑ i, 1 / ‖x i - zp 0‖ + 4 * ∑ i, 1 / ‖x i - zp d‖)) * ψ x ^ 2) = (2⁻¹ * (1 / s * ∑ i, ∑ i_1, 1 / ‖x i - x i_1‖) - (8 * (1 / s * ∑ i, 1 / ‖x i - zp 0‖) + 4 * (1 / s * ∑ i, 1 / ‖x i - zp d‖))) * ψ x ^ 2 -/ ring
end
noncomputable section
open MeasureTheory Numerics Finset Real
set_option maxHeartbeats 1000000
set_option maxRecDepth 10000
def J (a b : ℝ) (f : ℝ → ℝ) := ∫ x in a..b, f x
section
variable {a b c d : ℝ} {f g w : ℝ → ℝ}
@[fun_prop] lemma Jc {X : Type*} [TopologicalSpace X] {F : X → ℝ → ℝ} (h : Continuous fun p : X × ℝ => F p.1 p.2) : Continuous fun x => J a b (F x) :=
  intervalIntegral.continuous_parametric_intervalIntegral_of_continuous' h a b
lemma Jadd (h : Continuous f) (k : Continuous g) : J a b (fun x => f x+g x) = J a b f+J a b g := intervalIntegral.integral_add (h.intervalIntegrable _ _) (k.intervalIntegrable _ _)
lemma Jsub (h : Continuous f) (k : Continuous g) : J a b (fun x => f x-g x) = J a b f-J a b g := intervalIntegral.integral_sub (h.intervalIntegrable _ _) (k.intervalIntegrable _ _)
lemma Jmul : J a b (fun x => c*f x) = c*J a b f := intervalIntegral.integral_const_mul _ _
lemma Jdiv : J a b (fun x => f x/c) = J a b f/c := intervalIntegral.integral_div _ _
lemma Jk : J a b (fun _ => c) = (b-a)*c := by simp [J]
lemma Jsum {ι} {s : Finset ι} {f : ι → ℝ → ℝ} (h : ∀ i, Continuous (f i)) : J a b (fun x => ∑ i ∈ s, f i x) = ∑ i ∈ s, J a b (f i) := intervalIntegral.integral_finset_sum fun i _ => (h i).intervalIntegrable _ _
lemma Jcg (h : ∀ x, f x = g x) : J a b f = J a b g := by rw [funext h]
lemma Jle (l : a ≤ b) (f g : ℝ → ℝ) (H : ∀ x, a ≤ x → x ≤ b → f x ≤ g x) (h : Continuous f := by fun_prop) (k : Continuous g := by fun_prop) : J a b f ≤ J a b g :=
  intervalIntegral.integral_mono_on l (h.intervalIntegrable _ _) (k.intervalIntegrable _ _) fun x h => H x h.1 h.2
lemma Jpos (l : a ≤ b) (H : ∀ x, a ≤ x → x ≤ b → 0 ≤ f x) : 0 ≤ J a b f := intervalIntegral.integral_nonneg l fun x h => H x h.1 h.2
lemma Jsp (a b c) (f : ℝ → ℝ) (h : Continuous f := by fun_prop) : J a b f+J b c f = J a c f := intervalIntegral.integral_add_adjacent_intervals (h.intervalIntegrable _ _) (h.intervalIntegrable _ _)
lemma Jgr (z : ℕ → ℝ) (n) (h : Continuous f) : ∑ j ∈ range n, J (z j) (z (j+1)) f = J (z 0) (z n) f := intervalIntegral.sum_integral_adjacent_intervals fun _ _ => h.intervalIntegrable _ _
lemma Jf (a b) (H : ∀ x, HasDerivAt g (f x) x) (h : Continuous f := by fun_prop) : J a b f = g b-g a := intervalIntegral.integral_eq_sub_of_hasDerivAt (fun x _ => H x) (h.intervalIntegrable _ _)
macro "jl" l:(Lean.Parser.Tactic.location)? : tactic => `(tactic| simp (disch := fun_prop) only [Jadd, Jsub, Jmul, Jdiv, Jk] $(l)?)
lemma Jp (p q r s : ℝ) (h : ∀ x, f x = p+q*x+r*x^2+s*x^3) : J a b f = p*(b-a)+q*(b^2-a^2)/2+r*(b^3-a^3)/3+s*(b^4-a^4)/4 := by
  rw [Jcg h]; jl; rw [Jmul (f := fun x => x)]; simp only [J, integral_pow, integral_id]; norm_num; /-> ⊢ (b - a) * p + q * ((b ^ 2 - a ^ 2) / 2) + r * ((b ^ 3 - a ^ 3) / 3) + s * ((b ^ 4 - a ^ 4) / 4) = … -/ ring
lemma dsc {a b c : ℝ} (h : ∀ t, 2*t*b ≤ t^2*a+c) : b^2 ≤ a*c := …  -- left out, as it's much like another proof
lemma amg {H w t : ℝ} (h : H^2 ≤ w*t) (p : 0 ≤ w) (q : 0 ≤ t) (y : ℝ) : 2*(H*y) ≤ w*y^2+t :=
  le_of_sq_le_sq (by linear_combination 4*y^2*h+sq_nonneg (w*y^2-t)) (by positivity)
lemma Jcs (l : a ≤ b) (w f : ℝ → ℝ) (p : ∀ x, a ≤ x → 0 ≤ w x) (h : Continuous f := by fun_prop) (k : Continuous w := by fun_prop) : J a b (fun x => w x*f x)^2 ≤ J a b w*J a b (fun x => w x*f x^2) := dsc fun t => by
  --> ⊢ (2 * t * J a b fun x => w x * f x) ≤ t ^ 2 * J a b w + J a b fun x => w x * f x ^ 2
  have := Jle l (fun x => 2*t*(w x*f x)) (fun x => t^2*w x+w x*f x^2) fun x h _ => by linarith [mul_nonneg (p x h) (sq_nonneg (t-f x))]
  --> this : (J a b fun x => 2 * t * (w x * f x)) ≤ J a b fun x => t ^ 2 * w x + w x * f x ^ 2
  jl at this; /-> this : (2 * t * J a b fun x => w x * f x) ≤ t ^ 2 * J a b w + J a b fun x => w x * f x ^ 2 -/ exact this
lemma Jsw (l : a ≤ b) (m : c ≤ d) (F : ℝ → ℝ → ℝ) (h : Continuous fun p : ℝ × ℝ => F p.1 p.2 := by fun_prop) : J a b (fun x => J c d (F x)) = J c d (fun y => J a b fun x => F x y) := by
  simp only [J, intervalIntegral.integral_of_le l, intervalIntegral.integral_of_le m]
  --> ⊢ ∫ (x : ℝ) in Set.Ioc a b, ∫ (x_1 : ℝ) in Set.Ioc c d, F x x_1 ∂volume ∂volume = ∫ (x : ℝ) in Set.Ioc c d, ∫ (x_1 : ℝ) in Set.Ioc a b, F x_1 x ∂volume ∂volume
  apply integral_integral_swap; rw [Measure.prod_restrict]
  --> ⊢ Integrable (Function.uncurry F) ((volume.prod volume).restrict (Set.Ioc a b ×ˢ Set.Ioc c d))
  exact (h.continuousOn.integrableOn_compact (isCompact_Icc.prod isCompact_Icc)).mono_set (Set.prod_mono Set.Ioc_subset_Icc_self Set.Ioc_subset_Icc_self)
lemma Jd (a b) (F G : ℝ → ℝ → ℝ) (H : ∀ x y, HasDerivAt (F · y) (G x y) x) (x) (h : Continuous fun p : ℝ × ℝ => F p.1 p.2 := by fun_prop) (k : Continuous fun p : ℝ × ℝ => G p.1 p.2 := by fun_prop) :
    HasDerivAt (fun x => J a b (F x)) (J a b (G x)) x := …  -- left out, as it's much like another proof
lemma oneD {α β u m : ℝ} (l : a < b) (hw : ∀ x, w x = α+β*x) (p : ∀ x, a ≤ x → 0 ≤ w x) (pb : 0 < w b) (D : ∀ x, HasDerivAt f (g x) x) (cg : Continuous g)
    (hm : m = (b-a)*(w a+w b)/2) (hu : J a b (fun x => w x*f x) = m*u) :
    J a b (fun x => w x*f x^2) ≤ m*u^2+(b-a)^2/6*J a b (fun x => w x*g x^2) ∧
    3*w a*(w a+w b)/((b-a)*(w a+2*w b))*(u-f a)^2+3*w b*(w a+w b)/((b-a)*(2*w a+w b))*(f b-u)^2 ≤ J a b (fun x => w x*g x^2) := by
  have cw : Continuous w := by rw [funext hw]; /-> ⊢ Continuous fun x => α + β * x -/ fun_prop
  have cf : Continuous f := continuous_iff_continuousAt.2 fun x => (D x).continuousAt
  have pa := p a le_rfl
  --> pa : 0 ≤ w a
  have h0 := sub_pos.2 l
  --> h0 : 0 < b - a
  have m0 : 0 < m := by rw [hm]; /-> ⊢ 0 < (b - a) * (w a + w b) / 2 -/ positivity
  have M (a b) : J a b w = (b-a)*(w a+w b)/2 := by rw [Jp α β 0 0 (by simp [hw])]; simp only [hw]; /-> ⊢ α * (b - a) + β * (b ^ 2 - a ^ 2) / 2 + 0 * (b ^ 3 - a ^ 3) / 3 + 0 * (b ^ 4 - a ^ 4) / 4 = (b - a) * (α + β * a + (α + β * b)) / 2 -/ ring
  constructor
  --> ⊢ (J a b fun x => w x * f x ^ 2) ≤ m * u ^ 2 + (b - a) ^ 2 / 6 * J a b fun x => w x * g x ^ 2
  · obtain ⟨H, hH⟩ : ∃ H : ℝ → ℝ, ∀ x, H x = J a x fun x => w x*(f x-u) := ⟨_, fun _ => rfl⟩
    have dH (x) : HasDerivAt H (w x*(f x-u)) x := by rw [funext hH]; /-> ⊢ HasDerivAt (fun x => J a x fun x => w x * (f x - u)) (w x * (f x - u)) x -/ exact (Continuous.integral_hasStrictDerivAt (by fun_prop) a x).hasDerivAt
    have cH : Continuous H := continuous_iff_continuousAt.2 fun x => (dH x).continuousAt
    have Hb : H b = 0 := by rw [hH, Jcg (g := fun x => w x*f x-u*w x) (fun x => by ring)]; jl; rw [hu, M, hm]; /-> ⊢ (b - a) * (w a + w b) / 2 * u - u * ((b - a) * (w a + w b) / 2) = 0 -/ ring
    have Ha : H a = 0 := by simp [hH, J]
    obtain ⟨V, hV⟩ : ∃ V, J a b (fun x => w x*(f x-u)^2) = V := ⟨_, rfl⟩
    have V0 : 0 ≤ V := hV ▸ Jpos l.le fun x h _ => mul_nonneg (p x h) (sq_nonneg _)
    have e := Jf a b (f := fun x => w x*(f x-u)^2+H x*g x) fun x => ((dH x).fun_mul ((D x).sub_const u)).congr_deriv (by ring)
    --> e : (J a b fun x => w x * (f x - u) ^ 2 + H x * g x) = H b * (f b - u) - H a * (f a - u)
    have := Jle l.le (fun x => -2*((b-a)^2/6)*(H x*g x)) (fun x => ((b-a)^2/6)^2*(w x*g x^2)+(x-a)*(b-x)/(b-a)*V) fun x h k => by
      --> x : ℝ;  h : a ≤ x;  k : x ≤ b
      --> ⊢ -2 * ((b - a) ^ 2 / 6) * (H x * g x) ≤ ((b - a) ^ 2 / 6) ^ 2 * (w x * g x ^ 2) + (x - a) * (b - x) / (b - a) * V
      have px := p x h; have h1 := sub_nonneg.2 h; have h2 := sub_nonneg.2 k
      --> px : 0 ≤ w x;  h1 : 0 ≤ x - a;  h2 : 0 ≤ b - x
      have c1 := Jcs h w (fun x => f x-u) p
      --> c1 : (J a x fun x => w x * (f x - u)) ^ 2 ≤ J a x w * J a x fun x => w x * (f x - u) ^ 2
      have c2 := Jcs k w (fun x => f x-u) fun y q => p y (h.trans q)
      --> c2 : (J x b fun x => w x * (f x - u)) ^ 2 ≤ J x b w * J x b fun x => w x * (f x - u) ^ 2
      have s1 := Jsp a x b fun x => w x*(f x-u)
      --> s1 : ((J a x fun x => w x * (f x - u)) + J x b fun x => w x * (f x - u)) = J a b fun x => w x * (f x - u)
      have s2 := Jsp a x b fun x => w x*(f x-u)^2
      --> s2 : ((J a x fun x => w x * (f x - u) ^ 2) + J x b fun x => w x * (f x - u) ^ 2) = J a b fun x => w x * (f x - u) ^ 2
      rw [← hH, ← hH, Hb] at s1; rw [← hH, M] at c1; rw [eq_neg_of_add_eq_zero_right s1, M, eq_sub_of_add_eq' s2, hV] at c2
      --> c1 : H x ^ 2 ≤ (x - a) * (w a + w x) / 2 * J a x fun x => w x * (f x - u) ^ 2
      --> c2 : (-H x) ^ 2 ≤ (b - x) * (w x + w b) / 2 * (V - J a x fun x => w x * (f x - u) ^ 2)
      --> s1 : (H x + J x b fun x => w x * (f x - u)) = 0
      have : m*H x^2 ≤ m*(w x*((x-a)*(b-x)/(b-a)*V)) := by
        rw [show m*(w x*((x-a)*(b-x)/(b-a)*V)) = (w a+w b)/2*w x*(x-a)*(b-x)*V by rw [hm]; field_simp, hm]
        --> ⊢ (b - a) * (w a + w b) / 2 * H x ^ 2 ≤ (w a + w b) / 2 * w x * (x - a) * (b - x) * V
        have z : 0 ≤ V*(β*(x-a)*(b-x))^2/4 := by positivity
        have a1 := mul_le_mul_of_nonneg_left c1 (by positivity : 0 ≤ (b-x)*(w x+w b)/2)
        --> a1 : (b - x) * (w x + w b) / 2 * H x ^ 2 ≤ (b - x) * (w x + w b) / 2 * ((x - a) * (w a + w x) / 2 * J a x fun x => w x * (f x - u) ^ 2)
        have a2 := mul_le_mul_of_nonneg_left c2 (by positivity : 0 ≤ (x-a)*(w a+w x)/2)
        --> a2 : (x - a) * (w a + w x) / 2 * (-H x) ^ 2 ≤ (x - a) * (w a + w x) / 2 * ((b - x) * (w x + w b) / 2 * (V - J a x fun x => w x * (f x - u) ^ 2))
        simp only [hw] at a1 a2 ⊢; linear_combination a1+a2+z
      linear_combination amg (le_of_mul_le_mul_left this m0) px (by positivity) (-(b-a)^2/6*g x)
    --> this : (J a b fun x => -2 * ((b - a) ^ 2 / 6) * (H x * g x)) ≤ J a b fun x => ((b - a) ^ 2 / 6) ^ 2 * (w x * g x ^ 2) + (x - a) * (b - x) / (b - a) * V
    have t : J a b (fun x => (x-a)*(b-x)/(b-a)*V) = (b-a)^2/6*V := by
      rw [Jp (-a*b/(b-a)*V) ((a+b)/(b-a)*V) (-1/(b-a)*V) 0 (fun x => by ring)]; field_simp; /-> ⊢ (V * ((-(a * b * (b - a) * 2) + (a + b) * (b ^ 2 - a ^ 2)) * 3 + -(2 * (b ^ 3 - a ^ 3))) * 4 + (b - a) * 2 * 3 * 0 * (b ^ 4 - a ^ 4)) * 6 = (b - a) ^ 3 * V * 2 * 3 * 4 -/ ring
    jl at this e
    --> this : (-2 * ((b - a) ^ 2 / 6) * J a b fun x => H x * g x) ≤ (((b - a) ^ 2 / 6) ^ 2 * J a b fun x => w x * g x ^ 2) + J a b fun x => (x - a) * (b - x) / (b - a) * V
    --> e : ((J a b fun x => w x * (f x - u) ^ 2) + J a b fun x => H x * g x) = H b * (f b - u) - H a * (f a - u)
    rw [t] at this; rw [Ha, Hb, hV] at e
    --> this : … ≤ … + (b - a) ^ 2 / 6 * V
    --> e : (V + J a b fun x => H x * g x) = 0 * (f b - u) - 0 * (f a - u)
    have r : V ≤ (b-a)^2/6*J a b (fun x => w x*g x^2) := le_of_mul_le_mul_left (by linear_combination this+(b-a)^2/3*e) (by positivity : 0 < (b-a)^2/6)
    rw [Jcg (g := fun x => w x*f x^2-2*u*(w x*f x)+u^2*w x) (fun x => by ring)] at hV
    --> hV : (J a b fun x => w x * f x ^ 2 - 2 * u * (w x * f x) + u ^ 2 * w x) = V
    jl at hV; rw [hu, M, ← hm] at hV; /-> hV : (J a b fun x => w x * f x ^ 2) - 2 * u * (m * u) + u ^ 2 * m = V -/ linarith
  --> ⊢ 3 * w a * (w a + w b) / ((b - a) * (w a + 2 * w b)) * (u - f a) ^ 2 + 3 * w b * (w a + w b) / ((b - a) * (2 * w a + w b)) * (f b - u) ^ 2 ≤ J a b fun x => w x * g x ^ 2
  · obtain ⟨F, hF⟩ : ∃ F : ℝ → ℝ, ∀ x, F x = (x-a)*(w a+w x)/2/m := ⟨_, fun _ => rfl⟩
    have dF (x) : HasDerivAt F (w x/m) x := by
      rw [funext hF]; simp only [← M]; /-> ⊢ HasDerivAt (fun x => J a x w / m) (w x / m) x -/ exact (cw.integral_hasStrictDerivAt a x).hasDerivAt.div_const m
    have cF : Continuous F := continuous_iff_continuousAt.2 fun x => (dF x).continuousAt
    have e := Jf a b (f := fun x => w x*f x/m+F x*g x) fun x => ((dF x).fun_mul (D x)).congr_deriv (by ring)
    --> e : (J a b fun x => w x * f x / m + F x * g x) = F b * f b - F a * f a
    have Fb : F b = 1 := by rw [hF, ← hm]; /-> ⊢ m / m = 1 -/ field_simp
    jl at e; rw [hu, Fb, hF a, mul_div_cancel_left₀ _ m0.ne'] at e
    --> e : (u + J a b fun x => F x * g x) = 1 * f b - (a - a) * (w a + w a) / 2 / m * f a
    have e : J a b (fun x => F x*g x) = f b-u := by linear_combination e
    have t : J a b F = (b-a)*(2*w a+w b)/(3*(w a+w b)) := by
      rw [Jp (-a*(2*α+β*a)/2/m) (α/m) (β/2/m) 0 (fun x => by simp only [hF, hw]; ring), hm]; field_simp; simp only [hw]; /-> ⊢ ((-(a * (2 * α + a * β) * (b - a)) + α * (b ^ 2 - a ^ 2)) * 3 + β * (b ^ 3 - a ^ 3)) * 4 + (b - a) * (α + β * a + (α + β * b)) * 3 * 0 * (b ^ 4 - a ^ 4) = (b - a) ^ 2 * 4 * (2 * (α + β * a) + (α + β * b)) -/ ring
    have K (A B : ℝ) := Jle l.le (fun x => 2*w a*A*(g x-F x*g x)+2*w b*B*(F x*g x)) (fun x => w x*g x^2+w a*A^2*(1-F x)+w b*B^2*F x) fun x h k => by
      --> A B x : ℝ;  h : a ≤ x;  k : x ≤ b
      --> ⊢ 2 * w a * A * (g x - F x * g x) + 2 * w b * B * (F x * g x) ≤ w x * g x ^ 2 + w a * A ^ 2 * (1 - F x) + w b * B ^ 2 * F x
      have px := p x h; have h1 := sub_nonneg.2 h; have h2 := sub_nonneg.2 k
      --> px : 0 ≤ w x;  h1 : 0 ≤ x - a;  h2 : 0 ≤ b - x
      have f0 : 0 ≤ F x := by rw [hF]; /-> ⊢ 0 ≤ (x - a) * (w a + w x) / 2 / m -/ positivity
      have f1 : 0 ≤ 1-F x := by rw [show 1-F x = (b-x)*(w x+w b)/2/m by rw [hF]; field_simp; simp only [hm, hw]; ring]; /-> ⊢ 0 ≤ (b - x) * (w x + w b) / 2 / m -/ positivity
      have f2 : 0 ≤ w x-w a*(1-F x)-w b*F x := by rw [show w x-w a*(1-F x)-w b*F x = (x-a)*(b-x)*β^2*(b-a)/2/m by rw [hF]; field_simp; simp only [hm, hw]; ring]; /-> ⊢ 0 ≤ (x - a) * (b - x) * β ^ 2 * (b - a) / 2 / m -/ positivity
      linear_combination g x^2*f2+w a*(g x-A)^2*f1+w b*(g x-B)^2*f0
    --> K : ∀ (A B : ℝ), (J a b fun x => 2 * w a * A * (g x - F x * g x) + 2 * w b * B * (F x * g x)) ≤ J a b fun x => w x * g x ^ 2 + w a * A ^ 2 * (1 - F x) + w b * B ^ 2 * F x
    have K := K (3*(w a+w b)/((b-a)*(w a+2*w b))*(u-f a)) (3*(w a+w b)/((b-a)*(2*w a+w b))*(f b-u))
    --> K : (J a b fun x => 2 * w a * (3 * (w a + w b) / ((b - a) * (w a + 2 * w b)) * (u - f a)) * (g x - F x * g x) + 2 * w b * (3 * (w a + w b) / ((b - a) * (2 * w a + w b)) * (f b - u)) * (F x * g x)) ≤ J a b fun x => w x * g x ^ 2 + w a * (3 * (w a + w b) / ((b - a) * (w a + 2 * w b)) * (u - f a)) ^ 2 * (1 - F x) + w b * (3 * (w a + w b) / ((b - a) * (2 * w a + w b)) * (f b - u)) ^ 2 * F x
    jl at K; rw [e, t, Jf a b D, add_assoc, ← sub_le_iff_le_add] at K
    --> K : … * (f b - f a - (f b - u)) + … * (f b - u) - (… * ((b - a) * 1 - (b - a) * (2 * w a + w b) / (3 * (w a + w b))) + … * ((b - a) * (2 * w a + w b) / (3 * (w a + w b)))) ≤ J a b fun x => w x * g x ^ 2
    refine le_of_eq_of_le ?_ K
    field_simp; /-> ⊢ (w a + w b * 2) * (w a * (u - f a) ^ 2 * (w a * 2 + w b) + w b * (w a + w b * 2) * (f b - u) ^ 2) = 2 * (w a + w b * 2) * (w a * (u - f a) * (w a * 2 + w b) * (f b - f a - (f b - u)) + w b * (w a + w b * 2) * (f b - u) ^ 2) - (w a * (u - f a) ^ 2 * (w a * 2 + w b) * (3 * (w a + w b) - (w a * 2 + w b)) + w b * (w a + w b * 2) ^ 2 * (f b - u) ^ 2) -/ ring
end
def CI (a b c d : ℝ) (f : ℝ → ℝ → ℝ) := J a b fun r => r*J c d (f r)
macro "C2 " f:term:max : term => `(Continuous fun p : ℝ × ℝ => $f p.1 p.2)
section
variable {a b c d k : ℝ} {f g h : ℝ → ℝ → ℝ}
@[fun_prop] lemma CIc {X : Type*} [TopologicalSpace X] {F : X → ℝ → ℝ → ℝ} (h : Continuous fun p : X × ℝ × ℝ => F p.1 p.2.1 p.2.2) : Continuous fun x => CI a b c d (F x) := by unfold CI; /-> ⊢ Continuous fun x => J a b fun r => r * J c d (F x r) -/ fun_prop
lemma Cadd (h : C2 f) (k : C2 g) : CI a b c d (fun r z => f r z+g r z) = CI a b c d f+CI a b c d g := by unfold CI; /-> ⊢ (J a b fun r => r * J c d ((fun r z => f r z + g r z) r)) = (J a b fun r => r * J c d (f r)) + J a b fun r => r * J c d (g r) -/ simp (disch := fun_prop) only [Jadd, mul_add]
lemma Cmul : CI a b c d (fun r z => k*f r z) = k*CI a b c d f := by simp only [CI, Jmul, mul_left_comm _ k]
lemma Ck : CI a b c d (fun _ _ => k) = (b^2-a^2)/2*(d-c)*k := by simp only [CI, Jk]; rw [Jp 0 ((d-c)*k) 0 0 (fun x => by ring)]; /-> ⊢ 0 * (b - a) + (d - c) * k * (b ^ 2 - a ^ 2) / 2 + 0 * (b ^ 3 - a ^ 3) / 3 + 0 * (b ^ 4 - a ^ 4) / 4 = (b ^ 2 - a ^ 2) / 2 * (d - c) * k -/ ring
macro "cil" l:(Lean.Parser.Tactic.location)? : tactic => `(tactic| simp (disch := fun_prop) only [Cadd, Cmul, Ck] $(l)?)
lemma Cle (p : 0 ≤ a) (l : a ≤ b) (m : c ≤ d) (f g : ℝ → ℝ → ℝ) (H : ∀ r z, a ≤ r → r ≤ b → c ≤ z → z ≤ d → f r z ≤ g r z) (h : C2 f := by fun_prop) (k : C2 g := by fun_prop) : CI a b c d f ≤ CI a b c d g :=
  Jle l _ _ fun r u v => mul_le_mul_of_nonneg_left (Jle m _ _ fun z => H r z u v) (p.trans u)
lemma Cpos (p : 0 ≤ a) (l : a ≤ b) (m : c ≤ d) (H : ∀ r z, c ≤ z → z ≤ d → 0 ≤ f r z) : 0 ≤ CI a b c d f := Jpos l fun r u _ => mul_nonneg (p.trans u) (Jpos m (H r))
lemma Cgr (r z : ℕ → ℝ) (n m) (f : ℝ → ℝ → ℝ) (h : C2 f := by fun_prop) : ∑ i ∈ range n, ∑ j ∈ range m, CI (r i) (r (i+1)) (z j) (z (j+1)) f = CI (r 0) (r n) (z 0) (z m) f := by
  unfold CI; rw [← Jgr r n (by fun_prop)]; refine sum_congr rfl fun i _ => ?_
  --> i : ℕ;  x✝ : i ∈ range n
  --> ⊢ (∑ j ∈ range m, J (r i) (r (i + 1)) fun r => r * J (z j) (z (j + 1)) (f r)) = J (r i) (r (i + 1)) fun r => r * J (z 0) (z m) (f r)
  rw [← Jsum (fun _ => by fun_prop)]; /-> ⊢ (J (r i) (r (i + 1)) fun x => ∑ i ∈ range m, x * J (z i) (z (i + 1)) (f x)) = … -/ exact Jcg fun x => by rw [← mul_sum, Jgr _ _ (by fun_prop)]
lemma Ccs (p : 0 ≤ a) (l : a ≤ b) (m : c ≤ d) (f g : ℝ → ℝ → ℝ) (h : C2 f := by fun_prop) (k : C2 g := by fun_prop) : CI a b c d (fun r z => f r z*g r z)^2 ≤ CI a b c d (fun r z => f r z^2)*CI a b c d (fun r z => g r z^2) := dsc fun t => by
  --> ⊢ (2 * t * CI a b c d fun r z => f r z * g r z) ≤ (t ^ 2 * CI a b c d fun r z => f r z ^ 2) + CI a b c d fun r z => g r z ^ 2
  have := Cle p l m (fun r z => 2*t*(f r z*g r z)) (fun r z => t^2*f r z^2+g r z^2) fun r z _ _ _ _ => by linarith [sq_nonneg (t*f r z-g r z)]
  --> this : (CI a b c d fun r z => 2 * t * (f r z * g r z)) ≤ CI a b c d fun r z => t ^ 2 * f r z ^ 2 + g r z ^ 2
  cil at this; /-> this : (2 * t * CI a b c d fun r z => f r z * g r z) ≤ (t ^ 2 * CI a b c d fun r z => f r z ^ 2) + CI a b c d fun r z => g r z ^ 2 -/ exact this
lemma Cbox {R} (p : 0 ≤ b) (l : b ≤ R) (m : -R ≤ c) (n : d ≤ R) (H : ∀ r z, z ≤ c ∨ d ≤ z → 0 ≤ f r z) (K : ∀ r, b ≤ r → 0 ≤ J c d (f r)) (h : C2 f) : CI 0 b c d f ≤ CI 0 R (-R) R f := by
  have a1 : CI 0 R c d f ≤ CI 0 R (-R) R f := Jle (p.trans l) _ _ fun r u _ => mul_le_mul_of_nonneg_left (by
    --> r : ℝ;  u : 0 ≤ r;  x✝ : r ≤ R  ⊢ J c d (f r) ≤ J (-R) R (f r)
    linarith [Jsp (-R) c d (f r), Jsp (-R) d R (f r), Jpos m fun z _ h => H r z (.inl h), Jpos n fun z h _ => H r z (.inr h)]) u
  have a2 := Jsp 0 b R fun r => r*J c d (f r)
  --> a2 : ((J 0 b fun r => r * J c d (f r)) + J b R fun r => r * J c d (f r)) = J 0 R fun r => r * J c d (f r)
  have a3 := Jpos l fun r u _ => mul_nonneg (p.trans u) (K r u)
  --> a3 : 0 ≤ J b R fun r => r * J c d (f r)
  unfold CI at *; /-> a1 : (J 0 R fun r => r * J c d (f r)) ≤ J 0 R fun r => r * J (-R) R (f r)  ⊢ (J 0 b fun r => r * J c d (f r)) ≤ J 0 R fun r => r * J (-R) R (f r) -/ linarith
lemma twoD {u} (p : 0 ≤ a) (l : a < b) (m : c < d) (cf : C2 f) (cg : C2 g) (ch : C2 h) (dr : ∀ r z, HasDerivAt (f · z) (g r z) r) (dz : ∀ r z, HasDerivAt (f r) (h r z) z)
    (hu : CI a b c d f = (b^2-a^2)/2*(d-c)*u) :
    CI a b c d (fun r z => f r z^2) ≤ (b^2-a^2)/2*(d-c)*u^2+(b-a)^2/6*CI a b c d (fun r z => g r z^2)+(d-c)^2/6*CI a b c d (fun r z => h r z^2) ∧
    (d-c)*(3*a*(a+b)/((b-a)*(a+2*b))*(u-J c d (f a)/(d-c))^2+3*b*(a+b)/((b-a)*(2*a+b))*(J c d (f b)/(d-c)-u)^2) ≤ CI a b c d (fun r z => g r z^2) ∧
    (b^2-a^2)/2*(2/(d-c))*((u-J a b (fun r => r*f r c)/((b^2-a^2)/2))^2+(J a b (fun r => r*f r d)/((b^2-a^2)/2)-u)^2) ≤ CI a b c d (fun r z => h r z^2) := by
  have h0 := sub_pos.2 m
  --> h0 : 0 < d - c
  have M0 : 0 < (b^2-a^2)/2 := by nlinarith
  obtain ⟨r1, r2⟩ := oneD (w := fun x => x) (α := 0) (β := 1) (u := u) (m := (b^2-a^2)/2) l (by simp) (fun x h => p.trans h) (p.trans_lt l) (fun r => (Jd c d f g dr r).div_const (d-c)) (by fun_prop) (by ring)
    (by simp only [← mul_div_assoc, Jdiv]; rw [← CI, hu]; /-> ⊢ (b ^ 2 - a ^ 2) / 2 * (d - c) * u / (d - c) = (b ^ 2 - a ^ 2) / 2 * u -/ field_simp)
  --> r1 : (J a b fun x => x * (J c d (f x) / (d - c)) ^ 2) ≤ (b ^ 2 - a ^ 2) / 2 * u ^ 2 + (b - a) ^ 2 / 6 * J a b fun x => x * (J c d (g x) / (d - c)) ^ 2
  --> r2 : 3 * a * (a + b) / ((b - a) * (a + 2 * b)) * (u - J c d (f a) / (d - c)) ^ 2 + 3 * b * (a + b) / ((b - a) * (2 * a + b)) * (J c d (f b) / (d - c) - u) ^ 2 ≤ J a b fun x => x * (J c d (g x) / (d - c)) ^ 2
  have r3 := Jle l.le (fun r => (d-c)*(r*(J c d (g r)/(d-c))^2)) (fun r => r*J c d fun z => g r z^2) fun r q _ => by
    --> r : ℝ;  q : a ≤ r;  x✝ : r ≤ b
    --> ⊢ (d - c) * (r * (J c d (g r) / (d - c)) ^ 2) ≤ r * J c d fun z => g r z ^ 2
    have := Jcs m.le (fun _ => 1) (g r) (by simp)
    --> this : (J c d fun x => 1 * g r x) ^ 2 ≤ (J c d fun x => 1) * J c d fun x => 1 * g r x ^ 2
    simp only [one_mul, Jk] at this
    --> this : (J c d fun x => g r x) ^ 2 ≤ (d - c) * 1 * J c d fun x => g r x ^ 2
    rw [mul_left_comm]; refine mul_le_mul_of_nonneg_left ?_ (p.trans q); field_simp; /-> ⊢ J c d (g r) ^ 2 ≤ (d - c) * J c d fun z => g r z ^ 2 -/ linarith
  --> r3 : (J a b fun r => (d - c) * (r * (J c d (g r) / (d - c)) ^ 2)) ≤ J a b fun r => r * J c d fun z => g r z ^ 2
  have Z {f g : ℝ → ℝ} (D : ∀ x, HasDerivAt f (g x) x) (cg : Continuous g) := oneD (w := fun _ => 1) (α := 1) (β := 0) (u := J c d f/(d-c)) (m := d-c) m (by simp) (by simp) one_pos D cg (by ring) (by simp only [one_mul]; field_simp)
  --> Z : ∀ {f g : ℝ → ℝ}, (∀ (x : ℝ), HasDerivAt f (g x) x) → Continuous g → ((J c d fun x => 1 * f x ^ 2) ≤ (d - c) * (J c d f / (d - c)) ^ 2 + (d - c) ^ 2 / 6 * J c d fun x => 1 * g x ^ 2) ∧ 3 * 1 * (1 + 1) / ((d - c) * (1 + 2 * 1)) * (J c d f / (d - c) - f c) ^ 2 + 3 * 1 * (1 + 1) / ((d - c) * (2 * 1 + 1)) * (f d - J c d f / (d - c)) ^ 2 ≤ J c d fun x => 1 * g x ^ 2
  simp only [one_mul] at Z
  --> Z : ∀ {f g : ℝ → ℝ}, (∀ (x : ℝ), HasDerivAt f (g x) x) → Continuous g → ((J c d fun x => f x ^ 2) ≤ (d - c) * (J c d f / (d - c)) ^ 2 + (d - c) ^ 2 / 6 * J c d fun x => g x ^ 2) ∧ … ≤ J c d fun x => g x ^ 2
  rw [Jmul, ← CI] at r3
  --> r3 : ((d - c) * J a b fun r => r * (J c d (g r) / (d - c)) ^ 2) ≤ CI a b c d fun r z => g r z ^ 2
  refine ⟨?_, by linear_combination (d-c)*r2+r3, ?_⟩
  --> ⊢ (CI a b c d fun r z => f r z ^ 2) ≤ …
  · have := Jle l.le (fun r => r*J c d fun z => f r z^2) (fun r => (d-c)*(r*(J c d (f r)/(d-c))^2)+(d-c)^2/6*(r*J c d fun z => h r z^2)) fun r q _ => by
      --> r : ℝ;  q : a ≤ r;  x✝ : r ≤ b
      --> ⊢ (r * J c d fun z => f r z ^ 2) ≤ (d - c) * (r * (J c d (f r) / (d - c)) ^ 2) + (d - c) ^ 2 / 6 * (r * J c d fun z => h r z ^ 2)
      have := p.trans q
      --> this : 0 ≤ r
      linear_combination r*(Z (dz r) (by fun_prop)).1
    --> this : (J a b fun r => r * J c d fun z => f r z ^ 2) ≤ J a b fun r => (d - c) * (r * (J c d (f r) / (d - c)) ^ 2) + (d - c) ^ 2 / 6 * (r * J c d fun z => h r z ^ 2)
    jl at this; unfold CI at *; linear_combination this+(d-c)*r1+(b-a)^2/6*r3
  --> ⊢ (b ^ 2 - a ^ 2) / 2 * (2 / (d - c)) * ((u - (J a b fun r => r * f r c) / ((b ^ 2 - a ^ 2) / 2)) ^ 2 + ((J a b fun r => r * f r d) / ((b ^ 2 - a ^ 2) / 2) - u) ^ 2) ≤ CI a b c d fun r z => h r z ^ 2
  · have sw (f : ℝ → ℝ → ℝ) (h : C2 f) : J c d (fun z => J a b fun r => r*f r z) = CI a b c d f := by rw [← Jsw l.le m.le fun r z => r*f r z]; /-> ⊢ (J a b fun x => J c d fun z => x * f x z) = CI a b c d f -/ simp only [Jmul, CI]
    have Mi : J a b (fun r => r) = (b^2-a^2)/2 := integral_id
    generalize (b^2-a^2)/2 = M at *
    --> M : ℝ;  hu : CI a b c d f = M * (d - c) * u;  M0 : 0 < M;  r1 : … ≤ M * u ^ 2 + …
    --> Mi : (J a b fun r => r) = M
    --> ⊢ M * (2 / (d - c)) * ((u - (J a b fun r => r * f r c) / M) ^ 2 + ((J a b fun r => r * f r d) / M - u) ^ 2) ≤ CI a b c d fun r z => h r z ^ 2
    have z1 := (Z (fun z => (Jd a b (fun z r => r*f r z) (fun z r => r*h r z) (fun z r => (dz r z).const_mul r) z).div_const M) (by fun_prop)).2
    --> z1 : 3 * 1 * (1 + 1) / ((d - c) * (1 + 2 * 1)) * ((J c d fun x => (J a b fun r => r * f r x) / M) / (d - c) - (J a b fun r => r * f r c) / M) ^ 2 + 3 * 1 * (1 + 1) / ((d - c) * (2 * 1 + 1)) * ((J a b fun r => r * f r d) / M - (J c d fun x => (J a b fun r => r * f r x) / M) / (d - c)) ^ 2 ≤ J c d fun x => ((J a b fun r => r * h r x) / M) ^ 2
    rw [Jdiv, sw f cf, hu, show M*(d-c)*u/M/(d-c) = u by field_simp] at z1
    --> z1 : … * (u - (J a b fun r => r * f r c) / M) ^ 2 + … * ((J a b fun r => r * f r d) / M - u) ^ 2 ≤ …
    have z2 := Jle m.le (fun z => M*(J a b (fun r => r*h r z)/M)^2) (fun z => J a b fun r => r*h r z^2) fun z _ _ => by
      --> z : ℝ;  x✝¹ : c ≤ z;  x✝ : z ≤ d
      --> ⊢ M * ((J a b fun r => r * h r z) / M) ^ 2 ≤ J a b fun r => r * h r z ^ 2
      have := Jcs l.le (fun r => r) (h · z) fun x h => p.trans h
      --> this : (J a b fun x => x * h x z) ^ 2 ≤ (J a b fun r => r) * J a b fun x => x * h x z ^ 2
      rw [Mi] at this; field_simp; /-> this : (J a b fun x => x * h x z) ^ 2 ≤ M * J a b fun x => x * h x z ^ 2  ⊢ (J a b fun r => r * h r z) ^ 2 ≤ M * J a b fun r => r * h r z ^ 2 -/ linarith
    --> z2 : (J c d fun z => M * ((J a b fun r => r * h r z) / M) ^ 2) ≤ J c d fun z => J a b fun r => r * h r z ^ 2
    rw [Jmul, sw (fun r z => h r z^2) (by fun_prop)] at z2
    --> z2 : (M * J c d fun z => ((J a b fun r => r * h r z) / M) ^ 2) ≤ CI a b c d fun r z => h r z ^ 2
    refine le_of_eq_of_le ?_ ((mul_le_mul_of_nonneg_left z1 M0.le).trans z2)
    --> ⊢ … = M * (3 * 1 * (1 + 1) / ((d - c) * (1 + 2 * 1)) * (u - (J a b fun r => r * f r c) / M) ^ 2 + 3 * 1 * (1 + 1) / ((d - c) * (2 * 1 + 1)) * ((J a b fun r => r * f r d) / M - u) ^ 2)
    field_simp; /-> ⊢ 2 * ((M * u - J a b fun r => r * f r c) ^ 2 + ((J a b fun r => r * f r d) - M * u) ^ 2) * (1 + 2) * (2 + 1) = 3 * (1 + 1) * ((M * u - J a b fun r => r * f r c) ^ 2 * (2 + 1) + ((J a b fun r => r * f r d) - M * u) ^ 2 * (1 + 2)) -/ ring
end
def es (s : Fin 3) : ℝ → ℝ := fun t => ![1/√(2*π), cos t/√π, sin t/√π] s
@[fun_prop] lemma esc (s) : Continuous (es s) := by unfold es; fin_cases s <;> simp <;> fun_prop
def FC (s : Fin 3) (g : ℝ → ℝ) := J (-π) π fun t => es s t*g t
lemma ppi : -π < π := by linarith [pi_pos]
lemma eso (s r) : J (-π) π (fun t => es s t*es r t) = if s = r then 1 else 0 := by
  have a := mul_self_sqrt pi_pos.le
  --> a : √π * √π = π
  have b := mul_self_sqrt two_pi_pos.le
  --> b : √(2 * π) * √(2 * π) = 2 * π
  unfold es; generalize √(2*π) = u at *
  --> u : ℝ;  b : u * u = 2 * π
  --> ⊢ (J (-π) π fun t => ![1 / u, cos t / √π, sin t / √π] s * ![1 / u, cos t / √π, sin t / √π] r) = if s = r then 1 else 0
  fin_cases s <;> fin_cases r <;> dsimp <;> simp only [div_mul_div_comm, Jdiv, a, b] <;> simp [J, ← sq, integral_sin_mul_cos₁, mul_comm (cos _) (sin _), ← two_mul]
def rem (g : ℝ → ℝ) (t : ℝ) := g t-∑ s, FC s g*es s t
@[fun_prop] lemma remc {g : ℝ → ℝ} (h : Continuous g) : Continuous (rem g) := by unfold rem; /-> ⊢ Continuous fun t => g t - ∑ s, FC s g * es s t -/ fun_prop
lemma rem2 {g : ℝ → ℝ} (h : Continuous g) : J (-π) π (fun t => rem g t^2) = J (-π) π (fun t => g t^2)-∑ s, FC s g^2 := by
  rw [Jcg (g := fun t => g t^2-∑ s, 2*FC s g*(es s t*g t)+∑ s, ∑ r, FC s g*FC r g*(es s t*es r t)) (fun t => by simp only [rem, Fin.sum_univ_three]; /-> t : ℝ  ⊢ (long) -/ ring)]
  --> ⊢ (J (-π) π fun t => g t ^ 2 - ∑ s, 2 * FC s g * (es s t * g t) + ∑ s, ∑ r, FC s g * FC r g * (es s t * es r t)) = …
  simp only [Fin.sum_univ_three]; jl; simp [eso, FC]; ring
lemma FCs {f g : ℝ → ℝ} (h : Continuous f) (k : Continuous g) (s) : FC s (fun t => f t-g t) = FC s f-FC s g := by simp only [FC, mul_sub]; /-> ⊢ (J (-π) π fun t => es s t * f t - es s t * g t) = (J (-π) π fun t => es s t * f t) - J (-π) π fun t => es s t * g t -/ jl
lemma wirt {f g : ℝ → ℝ} (D : ∀ x, HasDerivAt f (g x) x) (cg : Continuous g) (p : f π = f (-π)) :
    4*J (-π) π (fun t => f t^2) ≤ J (-π) π (fun t => g t^2)+4*FC 0 f^2+3*FC 1 f^2+3*FC 2 f^2 := by
  have cf : Continuous f := continuous_iff_continuousAt.2 fun x => (D x).continuousAt
  have P {f : ℝ → ℝ} (c : Continuous f) : HasSum (fun i => ‖fourierCoeffOn ppi (fun x => (f x:ℂ)) i‖^2) ((π- -π)⁻¹*J (-π) π fun t => f t^2) := by
    simpa [J] using hasSum_sq_fourierCoeffOn (f := fun x => (f x:ℂ)) ppi ((memLp_two_iff_integrable_sq_norm (Continuous.aestronglyMeasurable (by fun_prop))).2 (Continuous.integrableOn_Ioc (by fun_prop)))
  have pc : (π:ℂ) ≠ 0 := by simp
  have E (n : ℤ) : ‖fourierCoeffOn ppi (fun x => (f x:ℂ)) n‖^2 = (J (-π) π (fun t => cos (n*t)*f t)^2+J (-π) π (fun t => sin (n*t)*f t)^2)/(2*π)^2 := by
    have a (x : ℝ) : fourier (-n) (x : AddCircle (π- -π)) • (f x:ℂ) = (cos (n*x)*f x:ℝ)-(sin (n*x)*f x:ℝ)*Complex.I := by
      rw [fourier_coe_apply, show 2*π*Complex.I*(-n:ℤ)*x/(π- -π:ℝ) = -(n*x)*Complex.I by push_cast; field_simp; ring, Complex.exp_mul_I]; simp; /-> ⊢ (Complex.cos (↑n * ↑x) + -(Complex.sin (↑n * ↑x) * Complex.I)) * ↑(f x) = Complex.cos (↑n * ↑x) * ↑(f x) - Complex.sin (↑n * ↑x) * ↑(f x) * Complex.I -/ ring
    rw [fourierCoeffOn_eq_integral]; simp only [a]
    --> ⊢ ‖(1 / (π - -π)) • ∫ (x : ℝ) in -π..π, ↑(cos (↑n * x) * f x) - ↑(sin (↑n * x) * f x) * Complex.I‖ ^ 2 = …
    rw [intervalIntegral.integral_sub, intervalIntegral.integral_mul_const, intervalIntegral.integral_ofReal, intervalIntegral.integral_ofReal, norm_smul, mul_pow, Complex.sq_norm, Complex.normSq_apply]
    · simp [J]; field_simp; /-> ⊢ ((∫ (x : ℝ) in -π..π, cos (↑n * x) * f x) ^ 2 + (∫ (x : ℝ) in -π..π, sin (↑n * x) * f x) ^ 2) * 2 ^ 2 = (1 + 1) ^ 2 * ((∫ (x : ℝ) in -π..π, cos (↑n * x) * f x) ^ 2 + (∫ (x : ℝ) in -π..π, sin (↑n * x) * f x) ^ 2) -/ ring
    --> ⊢ IntervalIntegrable (fun x => ↑(cos (↑n * x) * f x)) volume (-π) π
    all_goals exact Continuous.intervalIntegrable (by fun_prop) _ _
  have G (n : ℤ) : (n:ℝ)^2*‖fourierCoeffOn ppi (fun x => (f x:ℂ)) n‖^2 ≤ ‖fourierCoeffOn ppi (fun x => (g x:ℂ)) n‖^2 := by
    by_cases h : n = 0
    --> h : n = 0
    · simp [h]
    --> h : ¬n = 0
    rw [fourierCoeffOn_of_hasDerivAt ppi h (fun x _ => (D x).ofReal_comp) (Continuous.intervalIntegrable (by fun_prop) _ _), p]
    --> ⊢ ↑n ^ 2 * ‖1 / (-2 * ↑π * Complex.I * ↑n) * ((fourier (-n)) ↑(-π) * (↑(f (-π)) - ↑(f (-π))) - (↑π - ↑(-π)) * …)‖ ^ 2 ≤ ‖fourierCoeffOn ppi (fun x => ↑(g x)) n‖ ^ 2
    have : (n:ℝ) ≠ 0 := by simpa
    simp [← two_mul, mul_pow]; apply le_of_eq; /-> ⊢ ↑n ^ 2 * ((↑n ^ 2)⁻¹ * ((π ^ 2)⁻¹ * (2 ^ 2)⁻¹) * (2 ^ 2 * π ^ 2 * …)) = ‖fourierCoeffOn ppi (fun x => ↑(g x)) n‖ ^ 2 -/ field_simp
  have := sum_le_hasSum ({0,1,-1} : Finset ℤ) (fun n h => by
    --> n : ℤ;  h : n ∉ {0, 1, -1}
    --> ⊢ 0 ≤ ‖fourierCoeffOn ppi (fun x => ↑(g x)) n‖ ^ 2 - 4 * ‖fourierCoeffOn ppi (fun x => ↑(f x)) n‖ ^ 2
    have : (4:ℝ) ≤ (n:ℝ)^2 := by
      have : n ≤ -2 ∨ 2 ≤ n := by simp at h; /-> h : ¬n = 0 ∧ ¬n = 1 ∧ ¬n = -1 -/ omega
      norm_cast; /-> ⊢ 4 ≤ n ^ 2 -/ rcases this with h|h <;> nlinarith
    linear_combination G n+‖fourierCoeffOn ppi (fun x => (f x:ℂ)) n‖^2*this) ((P cg).sub ((P cf).mul_left 4))
  --> this : ∑ i ∈ {0, 1, -1}, (‖fourierCoeffOn ppi (fun x => ↑(g x)) i‖ ^ 2 - 4 * ‖fourierCoeffOn ppi (fun x => ↑(f x)) i‖ ^ 2) ≤ ((π - -π)⁻¹ * J (-π) π fun t => g t ^ 2) - 4 * ((π - -π)⁻¹ * J (-π) π fun t => f t ^ 2)
  have := (sum_le_sum fun n _ => sub_le_sub_right (G n) _).trans this
  --> this : ∑ i ∈ {0, 1, -1}, (↑i ^ 2 * … - 4 * ‖fourierCoeffOn ppi (fun x => ↑(f x)) i‖ ^ 2) ≤ …
  simp only [E] at this
  --> this : ∑ x ∈ {0, 1, -1}, (↑x ^ 2 * (((J (-π) π fun t => cos (↑x * t) * f t) ^ 2 + (J (-π) π fun t => sin (↑x * t) * f t) ^ 2) / (2 * π) ^ 2) - 4 * (((J (-π) π fun t => cos (↑x * t) * f t) ^ 2 + (J (-π) π fun t => sin (↑x * t) * f t) ^ 2) / (2 * π) ^ 2)) ≤ …
  rw [sum_insert (by decide), sum_pair (by decide)] at this
  simp [J, ← two_mul] at this
  --> this : 2 * (((∫ (x : ℝ) in -π..π, cos x * f x) ^ 2 + (∫ (x : ℝ) in -π..π, sin x * f x) ^ 2) / (2 * π) ^ 2 - 4 * (((∫ (x : ℝ) in -π..π, cos x * f x) ^ 2 + (∫ (x : ℝ) in -π..π, sin x * f x) ^ 2) / (2 * π) ^ 2)) ≤ 4 * ((∫ (x : ℝ) in -π..π, f x) ^ 2 / (2 * π) ^ 2) + ((π⁻¹ * 2⁻¹ * ∫ (x : ℝ) in -π..π, g x ^ 2) - 4 * (π⁻¹ * 2⁻¹ * ∫ (x : ℝ) in -π..π, f x ^ 2))
  dsimp [FC, es]; simp only [div_mul_eq_mul_div, Jdiv, div_pow, sq_sqrt pi_pos.le, sq_sqrt two_pi_pos.le, one_mul]
  --> ⊢ (4 * J (-π) π fun t => f t ^ 2) ≤ (J (-π) π fun t => g t ^ 2) + 4 * (J (-π) π f ^ 2 / (2 * π)) + 3 * ((J (-π) π fun x => cos x * f x) ^ 2 / π) + 3 * ((J (-π) π fun x => sin x * f x) ^ 2 / π)
  unfold J; field_simp at this ⊢; /-> this : 2 * … * (1 - 4) ≤ 4 * (∫ (x : ℝ) in -π..π, f x) ^ 2 + 2 * π * ((∫ (x : ℝ) in -π..π, g x ^ 2) - 4 * ∫ (x : ℝ) in -π..π, f x ^ 2)  ⊢ 2 * π * 4 * ∫ (x : ℝ) in -π..π, f x ^ 2 ≤ (2 * π * ∫ (x : ℝ) in -π..π, g x ^ 2) + 4 * (∫ (x : ℝ) in -π..π, f x) ^ 2 + 2 * (∫ (x : ℝ) in -π..π, cos x * f x) ^ 2 * 3 + 2 * (∫ (x : ℝ) in -π..π, sin x * f x) ^ 2 * 3 -/ linarith
end
noncomputable section
open MeasureTheory Numerics Finset Real
set_option maxHeartbeats 1000000
set_option maxRecDepth 10000
lemma cutl {g f : Cf → ℝ} (c : Continuous g) (s : HasCompactSupport g) (i : Integrable f) : (∀ e : ℝ, Integrable fun x => g (e•x)*f x) ∧ Continuous fun e : ℝ => ∫ x, g (e•x)*f x := by
  obtain ⟨C, h⟩ := c.bounded_above_of_compact_support s
  --> C : ℝ;  h : ∀ (x : Cf), ‖g x‖ ≤ C
  have I (e : ℝ) : Integrable fun x => g (e•x)*f x := i.bdd_mul (Continuous.aestronglyMeasurable (by fun_prop)) (.of_forall fun x => h _)
  exact ⟨I, continuous_of_dominated (fun e => (I e).1) (fun e => .of_forall fun x => by rw [norm_mul]; exact mul_le_mul_of_nonneg_right (h _) (norm_nonneg _)) (i.norm.const_mul C) (.of_forall fun x => by fun_prop)⟩
lemma cutoff {ψ : Cf → ℝ} (d : ContDiff ℝ (⊤:ℕ∞) ψ) (p : Pauli 6 ψ) {Z V t E : ℝ} (z : 0 < Z) (n : HI (fun x => ψ x^2) Z) (K : ∀ i k, Integrable fun x => Dv ψ i k x^2) (W : HI (fun x => Wc t x*ψ x^2) V)
    (l : Kin ψ+V < E*Z) : ∃ φ, St φ ∧ Kin φ+Pot t φ < E := by
  obtain ⟨η, de, se, e0, sy⟩ : ∃ η : Cf → ℝ, ContDiff ℝ (⊤:ℕ∞) η ∧ HasCompactSupport η ∧ η 0 = 1 ∧ ∀ x (σ : Equiv.Perm (Fin 12)), η (x ∘ σ) = η x := by
    let b : ContDiffBump (0:Space) := ⟨1, 2, one_pos, one_lt_two⟩
    refine ⟨fun x => ∏ i, b (x i), contDiff_prod fun i _ => b.contDiff.comp (by fun_prop), .intro (isCompact_univ_pi fun _ => b.hasCompactSupport) fun x h => ?_, ?_, fun x σ => Equiv.prod_comp σ fun i => b (x i)⟩
    --> x : Cf;  h : x ∉ Set.univ.pi fun x => tsupport ↑b  ⊢ ∏ i, ↑b (x i) = 0
    · obtain ⟨i, h⟩ := not_forall.1 (mt Set.mem_univ_pi.2 h)
      --> i : Fin 12;  h : x i ∉ tsupport ↑b
      exact prod_eq_zero (mem_univ i) (image_eq_zero_of_notMem_tsupport h)
    --> ⊢ (fun x => ∏ i, ↑b (x i)) 0 = 1
    · exact prod_eq_one fun i _ => b.one_of_mem_closedBall (Metric.mem_closedBall_self zero_le_one)
  let F (e : ℝ) (x : Cf) := η (e•x)*ψ x
  have dF (e) : ContDiff ℝ (⊤:ℕ∞) (F e) := (de.comp (by fun_prop)).mul d
  have DF (e i k x) : Dv (F e) i k x = η (e•x)*Dv ψ i k x+e*Dv η i k (e•x)*ψ x := by
    refine (lnd (dF e) x _).unique ?_
    --> ⊢ HasDerivAt (fun s => F e (x + s • ev i k)) (η (e • x) * Dv ψ i k x + e * Dv η i k (e • x) * ψ x) 0
    simp only [F, smul_add, smul_comm e]
    --> ⊢ HasDerivAt (fun s => η (e • x + s • e • ev i k) * ψ (x + s • ev i k)) … 0
    exact ((lnd de (e•x) (e•ev i k)).mul (lnd d x _)).congr_deriv (by simp [Dv]; /-> ⊢ e * (fderiv ℝ η (e • x)) (ev i k) * ψ x + η (e • x) * (fderiv ℝ ψ x) (ev i k) = η (e • x) * (fderiv ℝ ψ x) (ev i k) + e * (fderiv ℝ η (e • x)) (ev i k) * ψ x -/ ring)
  have ce := de.continuous
  --> ce : Continuous η
  have Q {f : Cf → ℝ} (i : Integrable f) := cutl (g := fun x => η x*η x) (ce.mul ce) se.mul_left i
  --> Q : ∀ {f : Cf → ℝ}, Integrable f volume → (∀ (e : ℝ), Integrable (fun x => η (e • x) * η (e • x) * f x) volume) ∧ Continuous fun e => ∫ (x : Cf), η (e • x) * η (e • x) * f x
  have c1 : Continuous fun e => ∫ x, F e x^2 := (Q n.i).2.congr fun e => by congr 1; ext x; simp only [F]; /-> e : ℝ;  x : Cf  ⊢ η (e • x) * η (e • x) * ψ x ^ 2 = (η (e • x) * ψ x) ^ 2 -/ ring
  have c2 : Continuous fun e => Pot t (F e) := (Q W.i).2.congr fun e => by unfold Pot; congr 1; ext x; simp only [F]; /-> e : ℝ;  x : Cf  ⊢ η (e • x) * η (e • x) * (Wc t x * ψ x ^ 2) = Wc t x * (η (e • x) * ψ x) ^ 2 -/ ring
  have c3 : Continuous fun e => Kin (F e) := by
    refine continuous_const.mul (continuous_finset_sum _ fun i _ => continuous_finset_sum _ fun k _ => ?_)
    --> i : Fin 12;  x✝¹ : i ∈ univ;  k : Fin 3;  x✝ : k ∈ univ
    --> ⊢ Continuous fun e => ∫ (x : Cf), Dv (F e) i k x ^ 2
    have a := Q (K i k)
    --> a : (∀ (e : ℝ), Integrable (fun x => η (e • x) * η (e • x) * Dv ψ i k x ^ 2) volume) ∧ Continuous fun e => ∫ (x : Cf), η (e • x) * η (e • x) * Dv ψ i k x ^ 2
    have b := cutl (ce.mul (Dvc de i k)) se.mul_right (((memLp_two_iff_integrable_sq (Dvc d i k).aestronglyMeasurable).2 (K i k)).integrable_mul ((memLp_two_iff_integrable_sq d.continuous.aestronglyMeasurable).2 n.i))
    --> b : (∀ (e : ℝ), Integrable (fun x => (η * Dv η i k) (e • x) * (Dv ψ i k * ψ) x) volume) ∧ Continuous fun e => ∫ (x : Cf), (η * Dv η i k) (e • x) * (Dv ψ i k * ψ) x
    have c := cutl ((Dvc de i k).mul (Dvc de i k)) (se.fderiv_apply ℝ _).mul_left n.i
    --> c : (∀ (e : ℝ), Integrable (fun x => (Dv η i k * Dv η i k) (e • x) * ψ x ^ 2) volume) ∧ Continuous fun e => ∫ (x : Cf), (Dv η i k * Dv η i k) (e • x) * ψ x ^ 2
    refine ((a.2.add ((continuous_const_mul 2).mul b.2)).add ((continuous_pow 2).mul c.2)).congr fun e => ?_
    --> e : ℝ
    --> ⊢ (((fun e => ∫ (x : Cf), η (e • x) * η (e • x) * Dv ψ i k x ^ 2) + (fun x => 2 * x) * fun e => ∫ (x : Cf), (η * Dv η i k) (e • x) * (Dv ψ i k * ψ) x) + (fun a => a ^ 2) * fun e => ∫ (x : Cf), (Dv η i k * Dv η i k) (e • x) * ψ x ^ 2) e = ∫ (x : Cf), Dv (F e) i k x ^ 2
    exact ((((a.1 e).hi.add ((b.1 e).hi.mul (2*e))).add ((c.1 e).hi.mul (e^2))).cg (fun x => by simp only [DF, Pi.mul_apply]; ring) rfl).e.symm
  have F0 : F 0 = ψ := by ext; /-> x✝ : Cf  ⊢ F 0 x✝ = ψ x✝ -/ simp [F, e0]
  have v1 := (continuousAt_const (y := (0:ℝ)) (x := (0:ℝ))).eventually_lt c1.continuousAt (by rwa [F0, n.e])
  --> v1 : ∀ᶠ (x : ℝ) in nhds 0, 0 < ∫ (x_1 : Cf), F x x_1 ^ 2
  have v2 := ((c3.fun_add c2).continuousAt (x := 0)).eventually_lt (c1.const_mul E).continuousAt (by rwa [F0, n.e, Pot, W.e])
  --> v2 : ∀ᶠ (x : ℝ) in nhds 0, Kin (F x) + Pot t (F x) < E * ∫ (x_1 : Cf), F x x_1 ^ 2
  obtain ⟨e, pe, a, b⟩ := (v1.and v2).exists_gt
  --> e : ℝ;  pe : 0 < e;  a : 0 < ∫ (x : Cf), F e x ^ 2
  --> b : Kin (F e) + Pot t (F e) < E * ∫ (x : Cf), F e x ^ 2
  obtain ⟨s, hs⟩ : ∃ s : ℝ, s^2*∫ x, F e x^2 = 1 := ⟨√(∫ x, F e x^2)⁻¹, by rw [sq_sqrt (by positivity)]; /-> ⊢ (∫ (x : Cf), F e x ^ 2)⁻¹ * ∫ (x : Cf), F e x ^ 2 = 1 -/ field_simp⟩
  have dS : ContDiff ℝ (⊤:ℕ∞) fun x => s*F e x := contDiff_const.mul (dF e)
  refine ⟨fun x => s*F e x, ⟨dS, (se.comp_smul pe.ne').mul_right.mul_left, fun i j n q x => ?_, by simpa only [mul_pow s, integral_const_mul] using hs⟩, ?_⟩
  --> i j : Fin 12;  n : i ≠ j;  q : ↑i < 6 ↔ ↑j < 6;  x : Fin 12 → Space
  --> ⊢ s * F e (x ∘ ⇑(Equiv.swap i j)) = -(s * F e x)
  · change s*(η ((e•x) ∘ Equiv.swap i j)*_) = _
    --> ⊢ s * (η ((e • x) ∘ ⇑(Equiv.swap i j)) * ψ (x ∘ ⇑(Equiv.swap i j))) = -(s * F e x)
    rw [sy, p i j n q]; /-> ⊢ s * (η (e • x) * -ψ x) = -(s * F e x) -/ simp [F]
  --> ⊢ ((Kin fun x => s * F e x) + Pot t fun x => s * F e x) < E
  · have D (i k x) : Dv (fun x => s*F e x) i k x = s*Dv (F e) i k x := (lnd dS x _).unique ((lnd (dF e) x _).const_mul s)
    have := mul_lt_mul_of_pos_left b (by nlinarith : 0 < s^2)
    --> this : s ^ 2 * (Kin (F e) + Pot t (F e)) < s ^ 2 * (E * ∫ (x : Cf), F e x ^ 2)
    simp only [Kin, Pot, D, mul_pow s, mul_left_comm (Wc _ _), integral_const_mul, ← mul_sum] at this ⊢
    --> this : s ^ 2 * ((2⁻¹ * ∑ i, ∑ k, ∫ (x : Cf), Dv (F e) i k x ^ 2) + ∫ (x : Cf), Wc t x * F e x ^ 2) < s ^ 2 * (E * ∫ (x : Cf), F e x ^ 2)
    --> ⊢ 2⁻¹ * (s ^ 2 * ∑ i, ∑ i_1, ∫ (a : Cf), Dv (F e) i i_1 a ^ 2) + s ^ 2 * ∫ (a : Cf), Wc t a * F e a ^ 2 < E
    linear_combination this+E*hs
abbrev PM := Equiv.Perm (Fin 12)
abbrev SP (σ : PM) := ∀ k, (σ k).val < 6 ↔ k.val < 6
open Classical in
irreducible_def sgn (σ : PM) : ℝ := if SP σ then ((Equiv.Perm.sign σ : ℤ) : ℝ) else 0
lemma sgP {σ} (h : sgn σ ≠ 0) : SP σ := by by_contra k; /-> k : ¬SP σ  ⊢ False -/ exact h (by rw [sgn_def, if_neg k])
lemma sgs (σ : PM) {i j : Fin 12} (n : i ≠ j) (h : i.val < 6 ↔ j.val < 6) : sgn (σ*Equiv.swap i j) = -sgn σ := by
  have s : SP (Equiv.swap i j) := fun k => by rw [Equiv.swap_apply_def]; /-> k : Fin 12  ⊢ ↑(if k = i then j else if k = j then i else k) < 6 ↔ ↑k < 6 -/ split_ifs <;> simp_all
  have : SP (σ*Equiv.swap i j) ↔ SP σ := ⟨fun H k => by simpa [s k] using H (Equiv.swap i j k), fun H k => (H _).trans (s k)⟩
  rw [sgn_def, sgn_def]; by_cases q : SP σ
  --> q : SP σ
  --> ⊢ (if SP (σ * Equiv.swap i j) then ↑↑(Equiv.Perm.sign (σ * Equiv.swap i j)) else 0) = -if SP σ then ↑↑(Equiv.Perm.sign σ) else 0
  · rw [if_pos q, if_pos (this.2 q)]; /-> ⊢ ↑↑(Equiv.Perm.sign (σ * Equiv.swap i j)) = -↑↑(Equiv.Perm.sign σ) -/ simp [n]
  --> q : ¬SP σ
  --> ⊢ (if SP (σ * Equiv.swap i j) then ↑↑(Equiv.Perm.sign (σ * Equiv.swap i j)) else 0) = -if SP σ then ↑↑(Equiv.Perm.sign σ) else 0
  · rw [if_neg q, if_neg (mt this.1 q)]; /-> ⊢ 0 = -0 -/ simp
def ob (k : Fin 12) : ℕ := k.val % 6
lemma obi {σ τ k} (h : SP σ) (h' : SP τ) (e : ob (σ k) = ob (τ k)) : σ k = τ k := by have := h k; have := h' k; unfold ob at e; /-> e : ↑(σ k) % 6 = ↑(τ k) % 6;  this✝ : ↑(σ k) < 6 ↔ ↑k < 6;  this : ↑(τ k) < 6 ↔ ↑k < 6 -/ omega
lemma pm2 {σ τ : PM} {i j} (h : ∀ k, k ≠ i → k ≠ j → σ k = τ k) : τ = σ ∨ τ = σ*Equiv.swap i j := by
  obtain ⟨ρ, rfl⟩ := mul_left_surjective σ τ
  --> ρ : PM;  h : ∀ (k : Fin 12), k ≠ i → k ≠ j → σ k = ((fun x => σ * x) ρ) k
  --> ⊢ (fun x => σ * x) ρ = σ ∨ (fun x => σ * x) ρ = σ * Equiv.swap i j
  simp only [Equiv.Perm.mul_apply, σ.injective.eq_iff, Equiv.ext_iff, Equiv.swap_apply_def] at *
  --> h : ∀ (k : Fin 12), k ≠ i → k ≠ j → k = ρ k
  --> ⊢ (∀ (x : Fin 12), ρ x = x) ∨ ∀ (x : Fin 12), ρ x = if x = i then j else if x = j then i else x
  have a := h (ρ i); have b := h (ρ j); have c := ρ.injective
  --> a : ρ i ≠ i → ρ i ≠ j → ρ i = ρ (ρ i);  b : ρ j ≠ i → ρ j ≠ j → ρ j = ρ (ρ j)
  --> c : Function.Injective ⇑ρ
  by_cases e : ρ i = i
  --> e : ρ i = i
  · left; /-> ⊢ ∀ (x : Fin 12), ρ x = x -/ grind
  --> e : ¬ρ i = i
  · right; /-> ⊢ ∀ (x : Fin 12), ρ x = if x = i then j else if x = j then i else x -/ grind
section
variable (S : Finset PM) (hS : ∀ σ, σ ∈ S)
def Slt (φ : ℕ → Space → ℝ) (x : Cf) := ∑ σ ∈ S, sgn σ*∏ k, φ (ob (σ k)) (x k)
variable {φ : ℕ → Space → ℝ} (O : ∀ a b, HI (fun p => φ (ob a) p*φ (ob b) p) (if ob a = ob b then 1 else 0))
include hS O
lemma sl1 (i : Fin 12) (u : ℕ → Space → ℝ) (w : Space → ℝ) {A : ℕ → ℕ → ℝ} (H : ∀ a b, HI (fun p => w p*(u a p*u b p)) (A a b)) :
    HI (fun x : Cf => w (x i)*(∑ σ ∈ S, sgn σ*(u (ob (σ i)) (x i)*∏ k ∈ univ.erase i, φ (ob (σ k)) (x k)))^2) (∑ σ ∈ S, sgn σ^2*A (ob (σ i)) (ob (σ i))) := by
  refine (HI.sum S fun σ _ => HI.sum S fun τ _ => (hi1 (fun k => O (σ k) (τ k)) i (H (ob (σ i)) (ob (τ i)))).mul (sgn σ*sgn τ)).cg (fun x => ?_) (sum_congr rfl fun σ _ => ?_)
  --> x : Cf
  --> ⊢ ∑ i_1 ∈ S, ∑ i_2 ∈ S, sgn i_1 * sgn i_2 * (w (x i) * (u (ob (i_1 i)) (x i) * u (ob (i_2 i)) (x i)) * ∏ k ∈ univ.erase i, φ (ob (i_1 k)) (x k) * φ (ob (i_2 k)) (x k)) = …
  · rw [sq, sum_mul_sum]; simp only [mul_sum, prod_mul_distrib]; sc; sc; /-> x✝³ : PM;  x✝² : x✝³ ∈ S;  x✝¹ : PM;  x✝ : x✝¹ ∈ S  ⊢ sgn x✝³ * sgn x✝¹ * (w (x i) * (u (ob (x✝³ i)) (x i) * u (ob (x✝¹ i)) (x i)) * ((∏ x_1 ∈ univ.erase i, φ (ob (x✝³ x_1)) (x x_1)) * ∏ x_1 ∈ univ.erase i, φ (ob (x✝¹ x_1)) (x x_1))) = w (x i) * (sgn x✝³ * (u (ob (x✝³ i)) (x i) * ∏ k ∈ univ.erase i, φ (ob (x✝³ k)) (x k)) * (sgn x✝¹ * (u (ob (x✝¹ i)) (x i) * ∏ k ∈ univ.erase i, φ (ob (x✝¹ k)) (x k)))) -/ ring
  --> σ : PM;  x✝ : σ ∈ S
  --> ⊢ ∑ i_1 ∈ S, sgn σ * sgn i_1 * (A (ob (σ i)) (ob (i_1 i)) * ∏ k ∈ univ.erase i, if ob (σ k) = ob (i_1 k) then 1 else 0) = sgn σ ^ 2 * A (ob (σ i)) (ob (σ i))
  · rw [sum_eq_single_of_mem σ (hS _)]
    --> ⊢ sgn σ * sgn σ * (A (ob (σ i)) (ob (σ i)) * ∏ k ∈ univ.erase i, if ob (σ k) = ob (σ k) then 1 else 0) = sgn σ ^ 2 * A (ob (σ i)) (ob (σ i))
    · simp [sq]
    --> ⊢ ∀ b ∈ S, b ≠ σ → sgn σ * sgn b * (A (ob (σ i)) (ob (b i)) * ∏ k ∈ univ.erase i, if ob (σ k) = ob (b k) then 1 else 0) = 0
    intro τ _ n; by_contra h
    --> τ : PM;  a✝ : τ ∈ S;  n : τ ≠ σ
    --> h : ¬sgn σ * sgn τ * (A (ob (σ i)) (ob (τ i)) * ∏ k ∈ univ.erase i, if ob (σ k) = ob (τ k) then 1 else 0) = 0
    --> ⊢ False
    simp only [mul_eq_zero, not_or, prod_eq_zero_iff, not_exists, not_and] at h
    --> h : (¬sgn σ = 0 ∧ ¬sgn τ = 0) ∧ ¬A (ob (σ i)) (ob (τ i)) = 0 ∧ ∀ x ∈ univ.erase i, ¬(if ob (σ x) = ob (τ x) then 1 else 0) = 0
    have := pm2 (σ := σ) (τ := τ) (i := i) (j := i) fun k q _ => obi (sgP h.1.1) (sgP h.1.2) (by simpa using h.2.2 k (by simpa))
    --> this : τ = σ ∨ τ = σ * Equiv.swap i i
    simp [n, Equiv.Perm.mul_def] at this
lemma sl2 (i j : Fin 12) {B : ℕ → ℕ → ℕ → ℕ → ℝ} (H : ∀ a b c d, HI (fun p : Space × Space => φ a p.1*φ b p.1*(φ c p.2*φ d p.2)/‖p.1-p.2‖) (B a b c d)) :
    HI (fun x : Cf => 1/‖x i-x j‖*Slt S φ x^2) (∑ σ ∈ S, sgn σ^2*(B (ob (σ i)) (ob (σ i)) (ob (σ j)) (ob (σ j)) - if ((σ i).val < 6 ↔ (σ j).val < 6) then B (ob (σ i)) (ob (σ j)) (ob (σ j)) (ob (σ i)) else 0)) := by
  by_cases n : j = i
  --> n : j = i
  · constructor <;> simp [n]
  --> n : ¬j = i
  refine (HI.sum S fun σ _ => HI.sum S fun τ _ => (hi2 (fun k => O (σ k) (τ k)) n (H _ _ _ _)).mul (sgn σ*sgn τ)).cg (fun x => ?_) (sum_congr rfl fun σ _ => ?_)
  --> x : Cf
  --> ⊢ ∑ i_1 ∈ S, ∑ i_2 ∈ S, sgn i_1 * sgn i_2 * (1 / ‖x i - x j‖ * ∏ k, φ (ob (i_1 k)) (x k) * φ (ob (i_2 k)) (x k)) = 1 / ‖x i - x j‖ * Slt S φ x ^ 2
  · rw [sq, Slt, sum_mul_sum]; simp only [mul_sum, prod_mul_distrib]; sc; sc; /-> x✝³ : PM;  x✝² : x✝³ ∈ S;  x✝¹ : PM;  x✝ : x✝¹ ∈ S  ⊢ sgn x✝³ * sgn x✝¹ * (1 / ‖x i - x j‖ * ((∏ x_1, φ (ob (x✝³ x_1)) (x x_1)) * ∏ x_1, φ (ob (x✝¹ x_1)) (x x_1))) = 1 / ‖x i - x j‖ * ((sgn x✝³ * ∏ k, φ (ob (x✝³ k)) (x k)) * (sgn x✝¹ * ∏ k, φ (ob (x✝¹ k)) (x k))) -/ ring
  --> σ : PM;  x✝ : σ ∈ S
  --> ⊢ ∑ i_1 ∈ S, sgn σ * sgn i_1 * (B (ob (σ i)) (ob (i_1 i)) (ob (σ j)) (ob (i_1 j)) * ∏ k, if k = i ∨ k = j then 1 else if ob (σ k) = ob (i_1 k) then 1 else 0) = …
  by_cases z : sgn σ = 0
  --> z : sgn σ = 0
  · simp only [z, zero_mul, sum_const_zero, sq]
  --> z : ¬sgn σ = 0
  have P := sgP z
  --> P : SP σ
  rw [sum_eq_add_of_mem σ (σ*Equiv.swap i j) (hS _) (hS _) (by simp [Ne.symm n])]
  --> ⊢ sgn σ * sgn σ * (… * ∏ k, if k = i ∨ k = j then 1 else if ob (σ k) = ob (σ k) then 1 else 0) + sgn σ * sgn (σ * Equiv.swap i j) * (B (ob (σ i)) (ob ((σ * Equiv.swap i j) i)) (ob (σ j)) (ob ((σ * Equiv.swap i j) j)) * ∏ k, if k = i ∨ k = j then 1 else if ob (σ k) = ob ((σ * Equiv.swap i j) k) then 1 else 0) = sgn σ ^ 2 * (B (ob (σ i)) (ob (σ i)) (ob (σ j)) (ob (σ j)) - …)
  · rw [prod_eq_one (by simp), prod_eq_one (fun k _ => by
      --> k : Fin 12;  x✝ : k ∈ univ
      --> ⊢ (if k = i ∨ k = j then 1 else if ob (σ k) = ob ((σ * Equiv.swap i j) k) then 1 else 0) = 1
      by_cases q : k = i ∨ k = j
      --> q : k = i ∨ k = j
      · rw [if_pos q]
      --> q : ¬(k = i ∨ k = j)
      · rw [not_or] at q; /-> q : ¬k = i ∧ ¬k = j -/ simp [Equiv.swap_apply_of_ne_of_ne q.1 q.2])]
    --> ⊢ sgn σ * sgn σ * (… * 1) + sgn σ * sgn (σ * Equiv.swap i j) * (… * 1) = …
    simp only [P i, P j, Equiv.Perm.mul_apply, Equiv.swap_apply_left, Equiv.swap_apply_right]
    --> ⊢ … + sgn σ * sgn (σ * Equiv.swap i j) * (… * 1) = sgn σ ^ 2 * (B (ob (σ i)) (ob (σ i)) (ob (σ j)) (ob (σ j)) - if ↑i < 6 ↔ ↑j < 6 then B (ob (σ i)) (ob (σ j)) (ob (σ j)) (ob (σ i)) else 0)
    split_ifs with q
    --> q : ↑i < 6 ↔ ↑j < 6  ⊢ … = sgn σ ^ 2 * (… - …)
    · rw [sgs σ (Ne.symm n) q]; /-> ⊢ … + sgn σ * -sgn σ * … = … -/ ring
    --> q : ¬(↑i < 6 ↔ ↑j < 6)  ⊢ … = sgn σ ^ 2 * (… - 0)
    · have : sgn (σ*Equiv.swap i j) = 0 := by by_contra h; /-> h : ¬sgn (σ * Equiv.swap i j) = 0  ⊢ False -/ exact q (by simpa [P j] using (sgP h i).symm)
      rw [this]; /-> ⊢ … + sgn σ * 0 * … = … -/ ring
  --> ⊢ ∀ c ∈ S, c ≠ σ ∧ c ≠ σ * Equiv.swap i j → sgn σ * sgn c * (B (ob (σ i)) (ob (c i)) (ob (σ j)) (ob (c j)) * ∏ k, if k = i ∨ k = j then 1 else if ob (σ k) = ob (c k) then 1 else 0) = 0
  intro τ _ n; by_contra h
  --> τ : PM;  a✝ : τ ∈ S;  n : τ ≠ σ ∧ τ ≠ σ * Equiv.swap i j
  --> h : ¬sgn σ * sgn τ * (B (ob (σ i)) (ob (τ i)) (ob (σ j)) (ob (τ j)) * ∏ k, if k = i ∨ k = j then 1 else if ob (σ k) = ob (τ k) then 1 else 0) = 0
  --> ⊢ False
  simp only [mul_eq_zero, not_or, prod_eq_zero_iff, not_exists, not_and] at h
  --> h : (¬sgn σ = 0 ∧ ¬sgn τ = 0) ∧ ¬… = 0 ∧ ∀ x ∈ univ, ¬(if x = i ∨ x = j then 1 else if ob (σ x) = ob (τ x) then 1 else 0) = 0
  exact (pm2 (σ := σ) (τ := τ) (i := i) (j := j) fun k q r => obi P (sgP h.1.2) (by simpa [q, r] using h.2.2 k (mem_univ _))).elim n.1 n.2
lemma slater (d : ∀ a, ContDiff ℝ (⊤:ℕ∞) (φ a)) {T : Fin 3 → ℕ → ℕ → ℝ} {A : ℝ → ℕ → ℕ → ℝ} {B : ℕ → ℕ → ℕ → ℕ → ℝ} {t E : ℝ}
    (hT : ∀ k a b, HI (fun p => fderiv ℝ (φ a) p (ek k)*fderiv ℝ (φ b) p (ek k)) (T k a b))
    (hA : ∀ z a b, HI (fun p => 1/‖p-zp z‖*(φ a p*φ b p)) (A z a b))
    (hB : ∀ a b c d, HI (fun p : Space × Space => φ a p.1*φ b p.1*(φ c p.2*φ d p.2)/‖p.1-p.2‖) (B a b c d))
    {G : ℕ → ℕ → ℝ} (hG : ∀ a b, HI (fun p => φ a p*φ b p) (G a b))
    (l : ∑ a ∈ range 6, (∑ k, T k a a-16*A 0 a a-8*A t a a)+∑ a ∈ range 6, ∑ b ∈ range 6, (2*B a a b b-B a b b a) < E) : ∃ φ, St φ ∧ Kin φ+Pot t φ < E := by
  have dS : ContDiff ℝ (⊤:ℕ∞) (Slt S φ) := ContDiff.sum fun σ _ => contDiff_const.mul (contDiff_prod fun k _ => (d _).comp (by fun_prop))
  have e (i) (x : Cf) : ∑ σ ∈ S, sgn σ*(φ (ob (σ i)) (x i)*∏ k ∈ univ.erase i, φ (ob (σ k)) (x k)) = Slt S φ x :=
    sum_congr rfl fun σ _ => by rw [← mul_prod_erase _ _ (mem_univ i)]
  have N := sl1 S hS O 0 φ (fun _ => 1) (A := G) (by simpa using hG)
  --> N : HI (fun x => 1 * (∑ σ ∈ S, sgn σ * (φ (ob (σ 0)) (x 0) * ∏ k ∈ univ.erase 0, φ (ob (σ k)) (x k))) ^ 2) (∑ σ ∈ S, sgn σ ^ 2 * G (ob (σ 0)) (ob (σ 0)))
  have G1 (a) : G (ob a) (ob a) = 1 := by simpa using (hG _ _).e.symm.trans (O a a).e
  simp only [e, one_mul, G1, mul_one] at N
  --> N : HI (fun x => Slt S φ x ^ 2) (∑ x ∈ S, sgn x ^ 2)
  have V (z i) := sl1 S hS O i φ _ (hA z)
  --> V : ∀ (z : ℝ) (i : Fin 12), HI (fun x => 1 / ‖x i - zp z‖ * (∑ σ ∈ S, sgn σ * (φ (ob (σ i)) (x i) * ∏ k ∈ univ.erase i, φ (ob (σ k)) (x k))) ^ 2) (∑ σ ∈ S, sgn σ ^ 2 * A z (ob (σ i)) (ob (σ i)))
  simp only [e] at V
  --> V : ∀ (z : ℝ) (i : Fin 12), HI (fun x => 1 / ‖x i - zp z‖ * Slt S φ x ^ 2) …
  have K (i k) : HI (fun x => Dv (Slt S φ) i k x^2) (∑ σ ∈ S, sgn σ^2*T k (ob (σ i)) (ob (σ i))) := by
    refine (sl1 S hS O i (fun a p => fderiv ℝ (φ a) p (ek k)) (fun _ => 1) (A := T k) (by simpa using hT k)).cg (fun x => ?_) rfl
    --> x : Cf
    --> ⊢ 1 * (∑ σ ∈ S, sgn σ * ((fderiv ℝ (φ (ob (σ i))) (x i)) (ek k) * ∏ k ∈ univ.erase i, φ (ob (σ k)) (x k))) ^ 2 = Dv (Slt S φ) i k x ^ 2
    rw [one_mul]; refine congrArg (·^2) (HasDerivAt.unique ?_ (lnd dS x _))
    --> ⊢ HasDerivAt (fun s => Slt S φ (x + s • ev i k)) … 0
    simp only [← e i]
    --> ⊢ HasDerivAt (fun s => ∑ σ ∈ S, sgn σ * (φ (ob (σ i)) ((x + s • ev i k) i) * ∏ k_1 ∈ univ.erase i, φ (ob (σ k_1)) ((x + s • ev i k) k_1))) … 0
    refine HasDerivAt.fun_sum fun σ _ => HasDerivAt.const_mul _ (((lnd (d _) (x i) (ek k)).mul_const _).congr_of_eventuallyEq (.of_forall fun s => ?_))
    --> σ : PM;  x✝ : σ ∈ S;  s : ℝ
    --> ⊢ (fun s => φ (ob (σ i)) ((x + s • ev i k) i) * …) s = (fun y => φ (ob (σ i)) (x i + y • ek k) * …) s
    exact congrArg₂ (·*·) (by simp [ev]) (prod_congr rfl fun j h => by simp [ev, ne_of_mem_erase h])
  have Z : 0 < ∑ σ ∈ S, sgn σ^2 := sum_pos' (fun _ _ => sq_nonneg _) ⟨1, hS _, by rw [sgn_def, if_pos (show SP 1 from fun _ => Iff.rfl)]; /-> ⊢ 0 < ↑↑(Equiv.Perm.sign 1) ^ 2 -/ simp⟩
  refine cutoff dS (fun i j n q x => ?_) Z N (fun i k => (K i k).i) ((((HI.su fun i => HI.su fun j => sl2 S hS O i j hB).mul 2⁻¹).sub (HI.su fun i => ((V 0 i).mul 8).add ((V t i).mul 4))).cg (fun x => St.wce ..) rfl) ?_
  --> i j : Fin 12;  n : i ≠ j;  q : ↑i < 6 ↔ ↑j < 6;  x : Fin 12 → Space
  --> ⊢ Slt S φ (x ∘ ⇑(Equiv.swap i j)) = -Slt S φ x
  · rw [Slt, Slt, ← sum_neg_distrib]
    --> ⊢ ∑ σ ∈ S, sgn σ * ∏ k, φ (ob (σ k)) ((x ∘ ⇑(Equiv.swap i j)) k) = ∑ x_1 ∈ S, -(sgn x_1 * ∏ k, φ (ob (x_1 k)) (x k))
    refine sum_equiv (Equiv.mulRight (Equiv.swap i j)) (by simp [hS]) fun σ _ => ?_
    --> σ : PM;  x✝ : σ ∈ S
    --> ⊢ … = -(sgn ((Equiv.mulRight (Equiv.swap i j)) σ) * ∏ k, φ (ob (((Equiv.mulRight (Equiv.swap i j)) σ) k)) (x k))
    simp only [Equiv.coe_mulRight, sgs σ n q, neg_mul, neg_neg]
    --> ⊢ sgn σ * ∏ k, φ (ob (σ k)) ((x ∘ ⇑(Equiv.swap i j)) k) = sgn σ * ∏ k, φ (ob ((σ * Equiv.swap i j) k)) (x k)
    rw [← Equiv.prod_comp (Equiv.swap i j)]; /-> ⊢ sgn σ * ∏ i_1, φ (ob (σ ((Equiv.swap i j) i_1))) ((x ∘ ⇑(Equiv.swap i j)) ((Equiv.swap i j) i_1)) = … -/ simp
  --> ⊢ Kin (Slt S φ) + (2⁻¹ * ∑ i, ∑ i_1, ∑ σ ∈ S, sgn σ ^ 2 * (B (ob (σ i)) (ob (σ i)) (ob (σ i_1)) (ob (σ i_1)) - if ↑(σ i) < 6 ↔ ↑(σ i_1) < 6 then B (ob (σ i)) (ob (σ i_1)) (ob (σ i_1)) (ob (σ i)) else 0) - ∑ i, (8 * ∑ σ ∈ S, sgn σ ^ 2 * A 0 (ob (σ i)) (ob (σ i)) + 4 * ∑ σ ∈ S, sgn σ ^ 2 * A t (ob (σ i)) (ob (σ i)))) < E * ∑ σ ∈ S, sgn σ ^ 2
  refine lt_of_eq_of_lt ?_ (mul_lt_mul_of_pos_right l Z)
  --> ⊢ … = (∑ a ∈ range 6, (∑ k, T k a a - 16 * A 0 a a - 8 * A t a a) + ∑ a ∈ range 6, ∑ b ∈ range 6, (2 * B a a b b - B a b b a)) * ∑ σ ∈ S, sgn σ ^ 2
  have s1 (f : Fin 12 → ℝ) : ∑ i, ∑ σ ∈ S, sgn σ^2*f (σ i) = (∑ σ ∈ S, sgn σ^2)*∑ i, f i := by rw [sum_comm, sum_mul]; sc; /-> x✝¹ : PM;  x✝ : x✝¹ ∈ S  ⊢ ∑ x, sgn x✝¹ ^ 2 * f (x✝¹ x) = sgn x✝¹ ^ 2 * ∑ i, f i -/ rw [← mul_sum, Equiv.sum_comp]
  have s2 (f : Fin 12 → Fin 12 → ℝ) : ∑ i, ∑ j, ∑ σ ∈ S, sgn σ^2*f (σ i) (σ j) = (∑ σ ∈ S, sgn σ^2)*∑ i, ∑ j, f i j := by rw [← s1]; sc; rw [sum_comm]; sc; /-> x✝³ : Fin 12;  x✝² : x✝³ ∈ univ;  x✝¹ : PM;  x✝ : x✝¹ ∈ S  ⊢ ∑ x, sgn x✝¹ ^ 2 * f (x✝¹ x✝³) (x✝¹ x) = sgn x✝¹ ^ 2 * ∑ j, f (x✝¹ x✝³) j -/ rw [← mul_sum, Equiv.sum_comp]
  rw [s2 fun a b => B (ob a) (ob a) (ob b) (ob b)-if (a.val < 6 ↔ b.val < 6) then B (ob a) (ob b) (ob b) (ob a) else 0]
  --> ⊢ Kin (Slt S φ) + (2⁻¹ * ((∑ σ ∈ S, sgn σ ^ 2) * ∑ i, ∑ j, (B (ob i) (ob i) (ob j) (ob j) - if ↑i < 6 ↔ ↑j < 6 then B (ob i) (ob j) (ob j) (ob i) else 0)) - …) = …
  simp only [Kin, (K _ _).e, Fin.sum_univ_three, sum_add_distrib, ← mul_sum, fun k => s1 fun a => T k (ob a) (ob a), fun k => s1 fun a => A k (ob a) (ob a)]
  --> ⊢ 2⁻¹ * ((∑ σ ∈ S, sgn σ ^ 2) * ∑ i, T 0 (ob i) (ob i) + (∑ σ ∈ S, sgn σ ^ 2) * ∑ i, T 1 (ob i) (ob i) + (∑ σ ∈ S, sgn σ ^ 2) * ∑ i, T 2 (ob i) (ob i)) + (… - (8 * ((∑ σ ∈ S, sgn σ ^ 2) * ∑ i, A 0 (ob i) (ob i)) + 4 * ((∑ σ ∈ S, sgn σ ^ 2) * ∑ i, A t (ob i) (ob i)))) = (∑ x ∈ range 6, (T 0 x x + T 1 x x + T 2 x x - 16 * A 0 x x - 8 * A t x x) + …) * ∑ σ ∈ S, sgn σ ^ 2
  generalize ∑ σ ∈ S, sgn σ^2 = Z
  --> Z : ℝ
  --> ⊢ 2⁻¹ * (Z * ∑ i, T 0 (ob i) (ob i) + Z * ∑ i, T 1 (ob i) (ob i) + Z * ∑ i, T 2 (ob i) (ob i)) + (2⁻¹ * (Z * …) - (8 * (Z * ∑ i, A 0 (ob i) (ob i)) + 4 * (Z * ∑ i, A t (ob i) (ob i)))) = … * Z
  simp only [Finset.sum_fin_eq_sum_range, ob]; simp [sum_range_succ]; ring
end
def bp (i : ℕ) : Space := WithLp.toLp 2 fun k => bc i k
def bil (M : ℕ → ℕ → ℝ) (u v : ℕ → ℝ) := ∑ i ∈ range nb, ∑ j ∈ range nb, u i*v j*M i j
lemma hbil {α} [MeasureSpace α] {f : ℕ → α → ℝ} (w : α → ℝ) {M : ℕ → ℕ → ℝ} (h : ∀ i < nb, ∀ j < nb, HI (fun p => w p*(f i p*f j p)) (M i j)) (u v) :
    HI (fun p => w p*((∑ i ∈ range nb, u i*f i p)*∑ i ∈ range nb, v i*f i p)) (bil M u v) :=
  (HI.sum _ fun i hi => HI.sum _ fun j hj => (h i (mem_range.1 hi) j (mem_range.1 hj)).mul (u i*v j)).cg (fun x => by rw [sum_mul_sum]; simp only [mul_sum]; sc; sc; ring) rfl
lemma upper (F : Facts) : ∃ φ, St φ ∧ Kin φ+Pot 0.375 φ < UB-32/0.375-60 := by
  obtain ⟨v, n, l⟩ := F.1
  --> v : ∀ i < nb, 0 < bv i;  n : ∀ a < 6, 0 < on a
  --> l : 2 * ∑ i ∈ range nb, ∑ j ∈ range nb, dm i j * (kin i j - 8 * nuc 0 i j - 4 * nuc 0.375 i j) + ∑ i ∈ range nb, ∑ j ∈ range nb, ∑ k ∈ range nb, ∑ l ∈ range nb, (2 * dm i j * dm k l - dm i l * dm j k) * eri i j k l + 32 / 0.375 + 60 < UB
  let g (i) := Gn (bv i) (bp i)
  let m (i j) := mid (bv i) (bv j) (bp i) (bp j)
  have hm (i j k) : m i j k = pc i j k := rfl
  have P {i j} (a : i < nb) (b : j < nb) : 0 < pv i j := by have := v i a; have := v j b; unfold pv; /-> this✝ : 0 < bv i;  this : 0 < bv j  ⊢ 0 < bv i * bv j / (bv i + bv j) -/ positivity
  have M {i j} (a : i < nb) (b : j < nb) (x) : g i x*g j x = ov i j*Gn (pv i j) (m i j) x := by
    rw [Gmul (v i a) (v j b), nsq]; /-> ⊢ gs (bv i + bv j) ((bp i - bp j).ofLp 0 ^ 2 + (bp i - bp j).ofLp 1 ^ 2 + (bp i - bp j).ofLp 2 ^ 2) * Gn (bv i * bv j / (bv i + bv j)) (mid (bv i) (bv j) (bp i) (bp j)) x = ov i j * Gn (pv i j) (m i j) x -/ simp [ov, dd, sum_range_succ, bp, pv, m]
  let φ (a : ℕ) (p : Space) := ∑ i ∈ range nb, oc a i*g i p
  have G := hbil (f := g) (fun _ => 1) (M := ov) fun i a j b => ((Gn1 (P a b) (m i j)).mul (ov i j)).cg (fun x => by rw [M a b, one_mul]) (mul_one _)
  --> G : ∀ (u v : ℕ → ℝ), HI (fun p => 1 * ((∑ i ∈ range nb, u i * g i p) * ∑ i ∈ range nb, v i * g i p)) (bil ov u v)
  simp only [one_mul] at G
  --> G : ∀ (u v : ℕ → ℝ), HI (fun p => (∑ i ∈ range nb, u i * g i p) * ∑ i ∈ range nb, v i * g i p) (bil ov u v)
  have sy (u v) : bil ov u v = bil ov v u := by rw [← (G u v).e, ← (G v u).e]; /-> ⊢ ∫ (x : Space), (∑ i ∈ range nb, u i * g i x) * ∑ i ∈ range nb, v i * g i x = ∫ (x : Space), (∑ i ∈ range nb, v i * g i x) * ∑ i ∈ range nb, u i * g i x -/ simp only [mul_comm]
  have o (a) : a < 6 → ∀ b < a, bil ov (og b) (og a) = 0 := by
    induction a using Nat.strong_induction_on with | _ a ih => ?_
    --> ih : ∀ m < a, m < 6 → ∀ b < m, bil ov (og b) (og m) = 0
    intro h b hb
    --> h : a < 6;  b : ℕ;  hb : b < a
    have e : og a = fun i => orb a i-∑ c ∈ range a, bil ov (og c) (orb a)/bil ov (og c) (og c)*og c i := by ext i; rw [og]; /-> i : ℕ  ⊢ orb a i - ∑ b ∈ range a, ((∑ k ∈ range nb, ∑ l ∈ range nb, og b k * orb a l * ov k l) / ∑ k ∈ range nb, ∑ l ∈ range nb, og b k * og b l * ov k l) * og b i = … -/ rfl
    have li (u v s : ℕ → ℝ) : bil ov u (fun i => v i-∑ c ∈ range a, s c*og c i) = bil ov u v-∑ c ∈ range a, s c*bil ov u (og c) := by
      simp only [bil, mul_sub, sub_mul, sum_sub_distrib, mul_sum, sum_mul]; congr 1; rw [sum_comm (s := range a)]; sc; rw [sum_comm]; sc; sc; /-> x✝⁴ : x✝⁵ ∈ range nb;  x✝² : x✝³ ∈ range a;  x✝ : x✝¹ ∈ range nb  ⊢ u x✝⁵ * (s x✝³ * og x✝³ x✝¹) * ov x✝⁵ x✝¹ = s x✝³ * (u x✝⁵ * og x✝³ x✝¹ * ov x✝⁵ x✝¹) -/ ring
    rw [e, li, sum_eq_single_of_mem b (mem_range.2 hb), div_mul_cancel₀ _ (show bil ov (og b) (og b) ≠ 0 from (n b (by omega)).ne'), sub_self]
    --> ⊢ ∀ b_1 ∈ range a, b_1 ≠ b → bil ov (og b_1) (orb a) / bil ov (og b_1) (og b_1) * bil ov (og b) (og b_1) = 0
    intro c hc q; have hc := mem_range.1 hc
    --> c : ℕ;  hc✝ : c ∈ range a;  q : c ≠ b;  hc : c < a
    --> ⊢ bil ov (og c) (orb a) / bil ov (og c) (og c) * bil ov (og b) (og c) = 0
    rcases q.lt_or_gt with q|q
    --> q : c < b
    · rw [sy (og b), ih b hb (by omega) c q, mul_zero]
    --> q : b < c
    · rw [ih c hc (by omega) b q, mul_zero]
  have O (a b) (ha : a < 6) (hb : b < 6) : bil ov (oc a) (oc b) = if a = b then 1 else 0 := by
    rw [show bil ov (oc a) (oc b) = bil ov (og a) (og b)/(√(Numerics.on a)*√(Numerics.on b)) by simp only [bil, oc, sum_div]; sc; sc; /-> x✝² : x✝³ ∈ range nb;  x✝ : x✝¹ ∈ range nb  ⊢ og a x✝³ / √(on a) * (og b x✝¹ / √(on b)) * ov x✝³ x✝¹ = og a x✝³ * og b x✝¹ * ov x✝³ x✝¹ / (√(on a) * √(on b)) -/ ring]
    --> ⊢ bil ov (og a) (og b) / (√(on a) * √(on b)) = if a = b then 1 else 0
    rcases lt_trichotomy a b with q|q|q
    --> q : a < b
    · simp [o b hb a q, q.ne]
    --> q : a = b
    · rw [if_pos q, q, mul_self_sqrt (n b hb).le]; /-> ⊢ bil ov (og b) (og b) / on b = 1 -/ exact div_self (n b hb).ne'
    --> q : b < a
    · rw [sy]; /-> ⊢ bil ov (og b) (og a) / (√(on a) * √(on b)) = if a = b then 1 else 0 -/ simp [o a ha b q, q.ne']
  have d (a) : ContDiff ℝ (⊤:ℕ∞) (φ a) := ContDiff.sum fun i _ => contDiff_const.mul (Gn_cd _ _)
  have D (a p k) : fderiv ℝ (φ a) p (ek k) = ∑ i ∈ range nb, oc a i*(-2*(p k-bc i k)/bv i*g i p) := by
    refine (lnd (d a) p _).unique (HasDerivAt.fun_sum fun i _ => HasDerivAt.const_mul _ ?_)
    --> i : ℕ;  x✝ : i ∈ range nb
    --> ⊢ HasDerivAt (fun s => g i (p + s • ek k)) (-2 * (p.ofLp k - bc i ↑k) / bv i * g i p) 0
    refine ((((((((hasDerivAt_id' (0:ℝ)).smul_const (ek k)).const_add p).sub_const (bp i)).norm_sq).fun_neg.div_const (bv i)).exp).div_const _).congr_deriv ?_
    --> ⊢ rexp (-‖p + 0 • ek k - bp i‖ ^ 2 / bv i) * (-(2 * inner ℝ (p + 0 • ek k - bp i) (1 • ek k)) / bv i) / √(π * bv i) ^ 3 = -2 * (p.ofLp k - bc i ↑k) / bv i * g i p
    simp [g, Gn, gs, ek, EuclideanSpace.inner_single_right, bp]; /-> ⊢ rexp (-‖p - WithLp.toLp 2 fun k => bc i ↑k‖ ^ 2 / bv i) * (-(2 * (p.ofLp k - bc i ↑k)) / bv i) / √(π * bv i) ^ 3 = -(2 * (p.ofLp k - bc i ↑k)) / bv i * (rexp (-‖p - WithLp.toLp 2 fun k => bc i ↑k‖ ^ 2 / bv i) / √(π * bv i) ^ 3) -/ ring
  obtain ⟨S, hS⟩ : ∃ S : Finset PM, ∀ σ, σ ∈ S := Finite.exists_univ_list PM |>.elim fun l h => ⟨l.toFinset, by simp [h.2]⟩
  refine slater S hS (φ := φ) (fun a b => (G _ _).cg (fun _ => rfl) (O _ _ (Nat.mod_lt _ (by norm_num)) (Nat.mod_lt _ (by norm_num)))) d
    (T := fun k a b => bil (fun i j => 2*ov i j*(1/(bv i+bv j)-2*(bc i k-bc j k)^2/(bv i+bv j)^2)) (oc a) (oc b)) (A := fun z a b => bil (nuc z) (oc a) (oc b))
    (B := fun a b c d => bil (fun i j => bil (eri i j) (oc c) (oc d)) (oc a) (oc b)) (fun k a b => ?_) (fun z a b => ?_) (fun a b c d => ?_) (fun a b => G _ _) ?_
  --> k : Fin 3;  a b : ℕ
  --> ⊢ HI (fun p => (fderiv ℝ (φ a) p) (ek k) * (fderiv ℝ (φ b) p) (ek k)) (bil (fun i j => 2 * ov i j * (1 / (bv i + bv j) - 2 * (bc i ↑k - bc j ↑k) ^ 2 / (bv i + bv j) ^ 2)) (oc a) (oc b))
  · refine (hbil (f := fun i (p : Space) => -2*(p k-bc i k)/bv i*g i p) (fun _ => 1) (fun i a j b => ?_) _ _).cg (fun x => by rw [D, D, one_mul]) rfl
    --> i : ℕ;  a : i < nb;  j : ℕ;  b : j < nb
    --> ⊢ HI (fun p => 1 * (-2 * (p.ofLp k - bc i ↑k) / bv i * g i p * (-2 * (p.ofLp k - bc j ↑k) / bv j * g j p))) (2 * ov i j * …)
    refine ((Gn2 (P a b) (m i j) k (bc i k) (bc j k)).mul (4*ov i j/bv i/bv j)).cg (fun x => by linear_combination -4*(x k-bc i k)*(x k-bc j k)/bv i/bv j*M a b x) ?_
    --> ⊢ 4 * ov i j / bv i / bv j * (pv i j / 2 + ((m i j).ofLp k - bc i ↑k) * ((m i j).ofLp k - bc j ↑k)) = 2 * ov i j * …
    have := v i a; have := v j b; rw [hm, pc, pv]; field_simp; /-> this✝ : 0 < bv i;  this : 0 < bv j  ⊢ 4 * ov i j * (bv i * bv j * (bv i + bv j) + 2 * (bv j * bc i ↑k + bv i * bc j ↑k - (bv i + bv j) * bc i ↑k) * (bv j * bc i ↑k + bv i * bc j ↑k - (bv i + bv j) * bc j ↑k)) = ov i j * bv i * bv j * 2 ^ 2 * (bv i + bv j - 2 * (bc i ↑k - bc j ↑k) ^ 2) -/ ring
  --> z : ℝ;  a b : ℕ  ⊢ HI (fun p => 1 / ‖p - zp z‖ * (φ a p * φ b p)) (bil (nuc z) (oc a) (oc b))
  · exact hbil _ (fun i a j b => ((Gnuc (P a b) (m i j) (zp z)).mul (ov i j)).cg (fun x => by rw [M a b]; ring) (by rw [nsq]; simp [nuc, hm, zp])) _ _
  --> a b c d : ℕ
  --> ⊢ HI (fun p => φ a p.1 * φ b p.1 * (φ c p.2 * φ d p.2) / ‖p.1 - p.2‖) (bil (fun i j => bil (eri i j) (oc c) (oc d)) (oc a) (oc b))
  · refine (hbil (f := fun i (p : Space × Space) => g i p.1) (fun p => φ c p.2*φ d p.2/‖p.1-p.2‖) (fun i a j b => ?_) _ _).cg (fun x => by simp only [φ]; ring) rfl
    --> i : ℕ;  a : i < nb;  j : ℕ;  b : j < nb
    --> ⊢ HI (fun p => φ c p.2 * φ d p.2 / ‖p.1 - p.2‖ * (g i p.1 * g j p.1)) (bil (eri i j) (oc c) (oc d))
    refine (hbil (f := fun i (p : Space × Space) => g i p.2) (fun p => g i p.1*g j p.1/‖p.1-p.2‖) (fun k c l d => ?_) _ _).cg (fun x => by simp only [φ]; ring) rfl
    --> k : ℕ;  c : k < nb;  l : ℕ;  d : l < nb
    --> ⊢ HI (fun p => g i p.1 * g j p.1 / ‖p.1 - p.2‖ * (g k p.2 * g l p.2)) (eri i j k l)
    exact ((Geri (P a b) (P c d) (m i j) (m k l)).mul (ov i j*ov k l)).cg (fun x => by rw [M a b, M c d]; ring) (by rw [nsq]; /-> ⊢ ov i j * ov k l * kk (pv i j + pv k l) ((m i j - m k l).ofLp 0 ^ 2 + (m i j - m k l).ofLp 1 ^ 2 + (m i j - m k l).ofLp 2 ^ 2) = eri i j k l -/ simp [eri, hm, sum_range_succ])
  --> ⊢ ∑ a ∈ range 6, (∑ k, bil (fun i j => 2 * ov i j * (1 / (bv i + bv j) - 2 * (bc i ↑k - bc j ↑k) ^ 2 / (bv i + bv j) ^ 2)) (oc a) (oc a) - 16 * bil (nuc 0) (oc a) (oc a) - 8 * bil (nuc 0.375) (oc a) (oc a)) + ∑ a ∈ range 6, ∑ b ∈ range 6, (2 * bil (fun i j => bil (eri i j) (oc b) (oc b)) (oc a) (oc a) - bil (fun i j => bil (eri i j) (oc b) (oc a)) (oc a) (oc b)) < UB - 32 / 0.375 - 60
  refine lt_of_eq_of_lt ?_ (show _ < UB-32/0.375-60 from by rw [sub_right_comm]; /-> ⊢ ?m.1325 < UB - 60 - 32 / 0.375 -/ exact lt_sub_iff_add_lt.2 (lt_sub_iff_add_lt.2 l))
  --> ⊢ … = 2 * ∑ i ∈ range nb, ∑ j ∈ range nb, dm i j * (kin i j - 8 * nuc 0 i j - 4 * nuc 0.375 i j) + ∑ i ∈ range nb, ∑ j ∈ range nb, ∑ k ∈ range nb, ∑ l ∈ range nb, (2 * dm i j * dm k l - dm i l * dm j k) * eri i j k l
  congr 1
  --> ⊢ ∑ a ∈ range 6, (∑ k, bil (fun i j => 2 * ov i j * (1 / (bv i + bv j) - 2 * (bc i ↑k - bc j ↑k) ^ 2 / (bv i + bv j) ^ 2)) (oc a) (oc a) - 16 * bil (nuc 0) (oc a) (oc a) - 8 * bil (nuc 0.375) (oc a) (oc a)) = 2 * ∑ i ∈ range nb, ∑ j ∈ range nb, dm i j * (kin i j - 8 * nuc 0 i j - 4 * nuc 0.375 i j)
  · simp only [bil, Fin.sum_univ_three, mul_sum, ← sum_add_distrib, ← sum_sub_distrib]
    rw [sum_comm]; sc; rw [sum_comm]; sc; rw [dm, sum_mul, mul_sum]; sc; simp [kin, sum_range_succ]; /-> x✝⁵ : ℕ;  x✝⁴ : x✝⁵ ∈ range nb;  x✝³ : ℕ;  x✝² : x✝³ ∈ range nb;  x✝¹ : ℕ;  x✝ : x✝¹ ∈ range 6  ⊢ (long) -/ ring
  --> ⊢ ∑ a ∈ range 6, ∑ b ∈ range 6, (2 * bil (fun i j => bil (eri i j) (oc b) (oc b)) (oc a) (oc a) - bil (fun i j => bil (eri i j) (oc b) (oc a)) (oc a) (oc b)) = ∑ i ∈ range nb, ∑ j ∈ range nb, ∑ k ∈ range nb, ∑ l ∈ range nb, (2 * dm i j * dm k l - dm i l * dm j k) * eri i j k l
  · simp only [bil, mul_sum, ← sum_sub_distrib]
    --> ⊢ ∑ x ∈ range 6, ∑ x_1 ∈ range 6, ∑ x_2 ∈ range nb, ∑ x_3 ∈ range nb, ∑ x_4 ∈ range nb, ∑ x_5 ∈ range nb, (2 * (oc x x_2 * oc x x_3 * (oc x_1 x_4 * oc x_1 x_5 * eri x_2 x_3 x_4 x_5)) - oc x x_2 * oc x_1 x_3 * (oc x_1 x_4 * oc x x_5 * eri x_2 x_3 x_4 x_5)) = …
    simp only [sum_comm (s := range 6) (t := range nb)]
    --> ⊢ ∑ x ∈ range nb, ∑ x_1 ∈ range nb, ∑ x_2 ∈ range nb, ∑ y ∈ range nb, ∑ x_3 ∈ range 6, ∑ x_4 ∈ range 6, (2 * (oc x_3 x * oc x_3 x_1 * (oc x_4 x_2 * oc x_4 y * eri x x_1 x_2 y)) - oc x_3 x * oc x_4 x_1 * (oc x_4 x_2 * oc x_3 y * eri x x_1 x_2 y)) = …
    sc; sc; sc; sc; simp only [dm, sum_range_succ, sum_range_zero]; /-> x✝⁷ : ℕ;  x✝⁶ : x✝⁷ ∈ range nb;  x✝⁵ : ℕ;  x✝⁴ : x✝⁵ ∈ range nb;  x✝³ : ℕ;  x✝² : x✝³ ∈ range nb;  x✝¹ : ℕ;  x✝ : x✝¹ ∈ range nb  ⊢ (long) -/ ring
end
noncomputable section
open MeasureTheory Numerics Finset Real
set_option maxHeartbeats 1000000
set_option maxRecDepth 10000
abbrev ins (i : Fin 12) (z : Space) (y : Fin 11 → Space) : Cf := Fin.insertNth (α := fun _ => Space) i z y
lemma HI.sl {F : Cf → ℝ} {a} (h : HI F a) (i) : HI (fun y => ∫ z, F (ins i z y)) a := by
  have H : HI (fun p : Space × (Fin 11 → Space) => F (ins i p.1 p.2)) a := h.comp (volume_preserving_piFinSuccAbove (fun _ => Space) i).symm
  exact ⟨H.i.integral_prod_right, (integral_prod_symm _ H.i).symm.trans H.e⟩
lemma insu (i z w y) : Function.update (ins i w y) i z = ins i z y := by simp [ins]
lemma insd (i y) : ContDiff ℝ (⊤:ℕ∞) fun z => ins i z y := by
  have := contDiff_update (𝕜 := ℝ) (⊤:ℕ∞) (ins i 0 y) i
  --> this : ContDiff ℝ (↑⊤) (Function.update (ins i 0 y) i)
  rwa [funext fun z => insu i z 0 y] at this
lemma csb {E F} [NormedAddCommGroup E] [NormedAddCommGroup F] [ProperSpace F] {ψ : E → ℝ} (h : HasCompactSupport ψ) (T : F → E) (l : ∀ z, ‖z‖ ≤ ‖T z‖) : HasCompactSupport fun z => ψ (T z) := by
  obtain ⟨R, _, H⟩ := h.exists_pos_le_norm
  --> R : ℝ;  left✝ : 0 < R;  H : ∀ (x : E), R ≤ ‖x‖ → ψ x = 0
  exact .intro (isCompact_closedBall 0 R) fun z k => H _ (by simp at k; /-> z : F;  k : R < ‖z‖  ⊢ R ≤ ‖T z‖ -/ linarith [l z])
lemma St.sl {ψ} (h : St ψ) (i y) : HasCompactSupport fun z => ψ (ins i z y) := csb h.s _ fun z => by simpa [ins] using norm_le_pi_norm (ins i z y) i
lemma St.pauli {ψ} (h : St ψ) {φ : Space → ℝ} (sm : StronglyMeasurable φ) (m : MemLp φ 2) : ∃ n : Fin 12 → ℝ, ∑ i, n i ≤ 2*(∫ z, φ z^2) ∧ ∀ i, HI (fun y => (∫ z, φ z*ψ (ins i z y))^2) (n i) := by
  have c := h.d.continuous
  --> c : Continuous ψ
  let G (i y) := ∫ z, φ z*ψ (ins i z y)
  have hN := m.integrable_sq.hi
  --> hN : HI (fun x => φ x ^ 2) (∫ (x : Space), φ x ^ 2)
  generalize ∫ z, φ z^2 = N at *
  --> N : ℝ;  hN : HI (fun x => φ x ^ 2) N
  --> ⊢ ∃ n, ∑ i, n i ≤ 2 * N ∧ ∀ (i : Fin 12), HI (fun y => (∫ (z : Space), φ z * ψ (ins i z y)) ^ 2) (n i)
  have N0 := hN.pos fun _ => sq_nonneg _
  --> N0 : 0 ≤ N
  have mm := sm.measurable
  --> mm : Measurable φ
  have mG (i) : Measurable (G i) := (StronglyMeasurable.integral_prod_right (f := fun y z => φ z*ψ (ins i z y)) ((mm.comp measurable_snd).mul (c.comp (continuous_snd.finInsertNth (A := fun _ => Space) i continuous_fst)).measurable).stronglyMeasurable).measurable
  have cs (i y) : G i y^2 ≤ N*∫ z, ψ (ins i z y)^2 := dsc fun t => by
    --> i : Fin 12;  y : Fin 11 → Space;  t : ℝ
    --> ⊢ 2 * t * G i y ≤ t ^ 2 * N + ∫ (z : Space), ψ (ins i z y) ^ 2
    have k : MemLp (fun z => ψ (ins i z y)) 2 := (c.comp (insd i y).continuous).memLp_of_hasCompactSupport (h.sl i y)
    exact ((m.integrable_mul k).hi.mul (2*t)).le ((hN.mul (t^2)).add k.integrable_sq.hi) fun z => by rw [Pi.mul_apply]; /-> z : Space  ⊢ 2 * t * (φ z * ψ (ins i z y)) ≤ t ^ 2 * φ z ^ 2 + ψ (ins i z y) ^ 2 -/ linarith [sq_nonneg (t*φ z-ψ (ins i z y))]
  have I (i) : ∃ n, HI (fun y => G i y^2) n := ⟨_, (((h.one.sl i).mul N).i.mono' ((mG i).pow_const 2).aestronglyMeasurable (.of_forall fun y => by simpa using cs i y)).hi⟩
  choose n I using I
  --> n : Fin 12 → ℝ;  I : ∀ (i : Fin 12), HI (fun y => G i y ^ 2) (n i)
  refine ⟨n, ?_, I⟩
  --> ⊢ ∑ i, n i ≤ 2 * N
  rcases N0.eq_or_lt with rfl|N0
  --> hN : HI (fun x => φ x ^ 2) 0;  N0 : 0 ≤ 0
  --> cs : ∀ (i : Fin 12) (y : Fin 11 → Space), G i y ^ 2 ≤ 0 * ∫ (z : Space), ψ (ins i z y) ^ 2
  --> ⊢ ∑ i, n i ≤ 2 * 0
  · rw [mul_zero]; /-> ⊢ ∑ i, n i ≤ 0 -/ exact sum_nonpos fun i _ => by simpa using (I i).le ((h.one.sl i).mul 0) (cs i)
  --> N0 : 0 < N
  let T (i : Fin 12) (x : Cf) := φ (x i)*G i fun k => x (i.succAbove k)
  have Ti (i z y) : T i (ins i z y) = φ z*G i y := by simp [T, ins]
  have T2 (i) : HI (fun x => T i x^2) (N*n i) := ((hN.prod (I i)).comp (spl i)).cg (fun x => (mul_pow ..).symm) rfl
  have mT (i) : MemLp (T i) 2 := (memLp_two_iff_integrable_sq ((mm.comp (measurable_pi_apply i)).mul ((mG i).comp (by fun_prop))).aestronglyMeasurable).2 (T2 i).i
  have T1 (i) : HI (fun x => T i x*ψ x) (n i) := by
    have k : Integrable fun x => T i x*ψ x := (mT i).integrable_mul (c.memLp_of_hasCompactSupport (p := 2) h.s)
    refine ⟨k, ?_⟩
    --> ⊢ ∫ (x : Cf), T i x * ψ x = n i
    rw [← (k.hi.sl i).e, ← (I i).e]; congr 1; ext y; simp only [Ti, mul_right_comm (φ _), integral_mul_const, sq]; /-> y : Fin 11 → Space  ⊢ (∫ (a : Space), φ a * ψ (ins i a y)) * G i y = G i y * G i y -/ rfl
  have TT (i j : Fin 12) (s : i.val < 6 ↔ j.val < 6) : HI (fun x => T i x*T j x) (if i = j then N*n i else 0) := by
    split_ifs with e
    --> e : i = j  ⊢ HI (fun x => T i x * T j x) (N * n i)
    · simpa [e, sq] using T2 j
    --> e : ¬i = j  ⊢ HI (fun x => T i x * T j x) 0
    have k : Integrable fun x => T i x*T j x := (mT i).integrable_mul (mT j)
    refine ⟨k, ?_⟩
    --> ⊢ ∫ (x : Cf), T i x * T j x = 0
    rw [← (k.hi.sl i).e]; refine integral_eq_zero_of_ae (.of_forall fun y => ?_)
    --> y : Fin 11 → Space  ⊢ (fun x => ∫ (z : Space), T i (ins i z x) * T j (ins i z x)) y = 0 y
    let u (p : Space × Space) : Cf := Function.update (Function.update (ins i 0 y) i p.1) j p.2
    have ui (p) : u p i = p.1 := by simp only [u, Function.update_of_ne e, Function.update_self]
    have uj (p) : u p j = p.2 := by simp [u]
    have m1 : MemLp (fun p => ψ (u p)) 2 := (c.comp (by fun_prop : Continuous u)).memLp_of_hasCompactSupport (csb h.s u fun p => max_le (ui p ▸ norm_le_pi_norm _ i) (uj p ▸ norm_le_pi_norm _ j))
    have m2 : MemLp (fun p : Space × Space => φ p.1*φ p.2) 2 := (memLp_two_iff_integrable_sq (Measurable.aestronglyMeasurable (by fun_prop))).2 (by simpa only [mul_pow] using (hN.prod hN).i)
    have a (p : Space × Space) : ψ (u p.swap) = -ψ (u p) := by
      rw [← h.p i j e s]; congr 1; funext l; simp only [u, Function.comp, Equiv.swap_apply_def, Function.update_apply, Prod.swap]; /-> l : Fin 12  ⊢ (if l = j then p.1 else if l = i then p.2 else ins i 0 y l) = if (if l = i then j else if l = j then i else l) = j then p.2 else if (if l = i then j else if l = j then i else l) = i then p.1 else ins i 0 y (if l = i then j else if l = j then i else l) -/ grind
    have i2 : Integrable fun p : Space × Space => φ p.1*φ p.2*ψ (u p) := m2.integrable_mul m1
    have z := (i2.hi.comp (T := Prod.swap) Measure.measurePreserving_swap).e.symm.trans ((i2.hi.mul (-1)).cg (fun p => by rw [a, Prod.fst_swap, Prod.snd_swap]; ring) rfl).e
    --> z : ∫ (x : Space × Space), φ x.1 * φ x.2 * ψ (u x) = -1 * ∫ (x : Space × Space), φ x.1 * φ x.2 * ψ (u x)
    have z : ∫ p : Space × Space, φ p.1*φ p.2*ψ (u p) = 0 := by linarith
    rw [Measure.volume_eq_prod, integral_prod _ i2] at z
    --> z : ∫ (x : Space) (y : Space), φ (x, y).1 * φ (x, y).2 * ψ (u (x, y)) = 0
    have q (z) : T i (ins i z y)*T j (ins i z y) = G i y*φ (ins i 0 y j)*∫ w, φ z*φ w*ψ (u (z,w)) := by
      have a (x : Cf) (w) : ins j w (fun k => x (j.succAbove k)) = Function.update x j w := Fin.insertNth_removeNth j w x
      have b : ins i z y j = ins i 0 y j := by rw [← insu i z 0, Function.update_of_ne (Ne.symm e)]
      rw [Ti]; simp only [T, G, a, b, u, insu, mul_assoc, integral_const_mul]; /-> ⊢ φ z * ((∫ (z : Space), φ z * ψ (ins i z y)) * (φ (ins i 0 y j) * ∫ (z_1 : Space), φ z_1 * ψ (Function.update (ins i z y) j z_1))) = (∫ (z : Space), φ z * ψ (ins i z y)) * (φ (ins i 0 y j) * (φ z * ∫ (a : Space), φ a * ψ (Function.update (ins i z y) j a))) -/ ring
    simp only [q, integral_const_mul, z, mul_zero, Pi.zero_apply]
  have B (S : Finset (Fin 12)) (s : ∀ i ∈ S, ∀ j ∈ S, i.val < 6 ↔ j.val < 6) : ∑ i ∈ S, n i ≤ N := by
    have := ((HI.sum S fun i _ => T1 i).mul (2*N)).le ((h.one.mul (N^2)).add (HI.sum S fun i a => HI.sum S fun j b => TT i j (s i a j b))) fun x => by
      --> x : Cf  ⊢ 2 * N * ∑ i ∈ S, T i x * ψ x ≤ N ^ 2 * ψ x ^ 2 + ∑ i ∈ S, ∑ i_1 ∈ S, T i x * T i_1 x
      rw [← sum_mul_sum, ← sum_mul]; /-> ⊢ 2 * N * ((∑ i ∈ S, T i x) * ψ x) ≤ N ^ 2 * ψ x ^ 2 + (∑ i ∈ S, T i x) * ∑ j ∈ S, T j x -/ linarith [sq_nonneg (N*ψ x-∑ i ∈ S, T i x)]
    --> this : 2 * N * ∑ i ∈ S, n i ≤ N ^ 2 * 1 + ∑ i ∈ S, ∑ i_1 ∈ S, if i = i_1 then N * n i else 0
    simp [← mul_sum] at this; /-> this : 2 * N * ∑ i ∈ S, n i ≤ N ^ 2 + N * ∑ i ∈ S, n i -/ nlinarith
  rw [← sum_filter_add_sum_filter_not univ fun i : Fin 12 => i.val < 6, two_mul]
  --> ⊢ ∑ x with ↑x < 6, n x + ∑ x with ¬↑x < 6, n x ≤ N + N
  exact add_le_add (B _ (by decide)) (B _ (by decide))
lemma riesz (l : (Space → ℝ) → ℝ) {N : ℝ} (N0 : 0 ≤ N) (ad : ∀ f g, Continuous f → Continuous g → l (fun x => f x+g x) = l f+l g) (sm : ∀ (c : ℝ) f, l (fun x => c*f x) = c*l f)
    (b : ∀ f, Continuous f → HasCompactSupport f → l f^2 ≤ N*∫ x, f x^2) :
    ∃ φ : Space → ℝ, StronglyMeasurable φ ∧ MemLp φ 2 ∧ ∫ x, φ x^2 ≤ N ∧ ∀ f, Continuous f → HasCompactSupport f → l f = ∫ x, φ x*f x := by
  let V := CompactlySupportedContinuousMap Space ℝ
  let H := Lp ℝ 2 (volume : Measure Space)
  have m (f : V) : MemLp f 2 := (map_continuous f).memLp_of_hasCompactSupport f.hasCompactSupport
  let e : V →ₗ[ℝ] H := ⟨⟨fun f => (m f).toLp, fun f g => rfl⟩, fun c f => rfl⟩
  let L : V →ₗ[ℝ] ℝ := ⟨⟨fun f => l f, fun f g => ad f g (map_continuous f) (map_continuous g)⟩, fun c f => sm c f⟩
  have n (u : H) : ‖u‖^2 = ∫ x, u x^2 := by rw [← real_inner_self_eq_norm_sq, L2.inner_def]; /-> ⊢ ∫ (a : Space), inner ℝ (↑↑u a) (↑↑u a) = ∫ (x : Space), ↑↑u x ^ 2 -/ simp
  have ae (f : V) : e f =ᵐ[volume] f := (m f).coeFn_toLp
  have B (f) : ‖L f‖ ≤ √N*‖e f‖ := by
    refine le_of_sq_le_sq ?_ (by positivity)
    --> ⊢ ‖L f‖ ^ 2 ≤ (√N * ‖e f‖) ^ 2
    rw [mul_pow, n, sq_sqrt N0, integral_congr_ae ((ae f).mono fun x h => congrArg (·^2) h), norm_eq_abs, sq_abs]; /-> ⊢ L f ^ 2 ≤ N * ∫ (a : Space), f a ^ 2 -/ exact b f (map_continuous f) f.hasCompactSupport
  have A (f) := L.compLeftInverse_apply_of_bdd e ⟨_, B⟩ f _ rfl
  --> A : ∀ (f : V), (L.compLeftInverse e) ⟨e f, ⋯⟩ = L f
  obtain ⟨g, hg, ng⟩ := exists_extension_norm_eq _ (L.compLeftInverse e)
  --> g : StrongDual ℝ ↥H;  hg : ∀ (x : ↥e.range), g ↑x = (L.compLeftInverse e) x
  --> ng : ‖g‖ = ‖L.compLeftInverse e‖
  have : ‖g‖ ≤ √N := ng ▸ ContinuousLinearMap.opNorm_le_bound _ (sqrt_nonneg _) (by rintro ⟨_, f, rfl⟩; rw [A]; /-> f : V  ⊢ ‖L f‖ ≤ √N * ‖⟨e f, ⋯⟩‖ -/ exact B f)
  refine ⟨(InnerProductSpace.toDual ℝ H).symm g, Lp.stronglyMeasurable _, Lp.memLp _, ?_, fun f c s => ?_⟩
  --> ⊢ ∫ (x : Space), ↑↑((InnerProductSpace.toDual ℝ ↥H).symm g) x ^ 2 ≤ N
  · rw [← n, LinearIsometryEquiv.norm_map, ← sq_sqrt N0]; /-> ⊢ ‖g‖ ^ 2 ≤ √N ^ 2 -/ gcongr
  --> f : Space → ℝ;  c : Continuous f;  s : HasCompactSupport f
  --> ⊢ l f = ∫ (x : Space), ↑↑((InnerProductSpace.toDual ℝ ↥H).symm g) x * f x
  · let F : V := ⟨⟨f, c⟩, s⟩
    refine (A F).symm.trans ?_
    --> ⊢ (L.compLeftInverse e) ⟨e F, ⋯⟩ = ∫ (x : Space), ↑↑((InnerProductSpace.toDual ℝ ↥H).symm g) x * f x
    rw [← hg, ← InnerProductSpace.toDual_symm_apply, L2.inner_def]
    --> ⊢ ∫ (a : Space), inner ℝ (… a) (↑↑↑⟨e F, ⋯⟩ a) = ∫ (x : Space), ↑↑((InnerProductSpace.toDual ℝ ↥H).symm g) x * f x
    exact integral_congr_ae ((ae F).mono fun x h => by dsimp only; rw [h]; /-> x : Space;  h : ↑↑(e F) x = F x  ⊢ inner ℝ (… x) (F x) = … -/ exact mul_comm (f x) _)
def cyl (t r z : ℝ) : Space := (r*cos t)•ek 0+(r*sin t)•ek 1+z•ek 2
@[fun_prop] lemma cylc {X : Type*} [TopologicalSpace X] {t r z : X → ℝ} (a : Continuous t) (b : Continuous r) (c : Continuous z) : Continuous fun x => cyl (t x) (r x) (z x) := by unfold cyl; fun_prop
lemma cylr (t r z) : cyl t r z 0^2+cyl t r z 1^2 = r^2 := by simp [cyl, ek]; /-> ⊢ (r * cos t) ^ 2 + (r * sin t) ^ 2 = r ^ 2 -/ linear_combination r^2*cos_sq_add_sin_sq t
lemma cylz (t r z) : cyl t r z 2 = z := by simp [cyl, ek]
lemma cylI {f : Space → ℝ} (c : Continuous f) (s : HasCompactSupport f) (M : ℝ) : ∃ R, M ≤ R ∧ ∫ x, f x = J (-π) π fun t => CI 0 R (-R) R fun r z => f (cyl t r z) := by
  obtain ⟨R, l, p, H⟩ : ∃ R, M ≤ R ∧ 0 < R ∧ ∀ t r z, R^2 ≤ r^2+z^2 → f (cyl t r z) = 0 := by
    obtain ⟨R, p, H⟩ := s.exists_pos_le_norm
    --> R : ℝ;  p : 0 < R;  H : ∀ (x : Space), R ≤ ‖x‖ → f x = 0
    exact ⟨max M R, le_max_left .., by positivity, fun t r z h => H _ ((le_max_right M R).trans (le_of_sq_le_sq (by rwa [nsq, cylr, cylz]) (norm_nonneg _)))⟩
  refine ⟨R, l, ?_⟩
  --> ⊢ ∫ (x : Space), f x = J (-π) π fun t => CI 0 R (-R) R fun r z => f (cyl t r z)
  have I : HI (fun p : ℝ × ℝ × ℝ => f (p.2.1•ek 0+p.2.2•ek 1+p.1•ek 2)) (∫ x, f x) := by
    refine ((((c.integrable_of_hasCompactSupport s).hi.comp (PiLp.volume_preserving_toLp (Fin 3))).comp (volume_preserving_piFinSuccAbove (fun _ : Fin 3 => ℝ) (Fin.last 2)).symm).comp ((MeasurePreserving.id (volume : Measure ℝ)).prod (volume_preserving_finTwoArrow ℝ).symm)).cg (fun p => ?_) rfl
    --> p : ℝ × ℝ × ℝ
    --> ⊢ f (WithLp.toLp 2 ((MeasurableEquiv.piFinSuccAbove (fun x => ℝ) (Fin.last 2)).symm (Prod.map id (⇑MeasurableEquiv.finTwoArrow.symm) p))) = …
    congr 1; ext k; /-> k : Fin 3  ⊢ ….ofLp k = ….ofLp k -/ fin_cases k <;> simp [ek] <;> rfl
  have z (t r) : ∫ z, f (cyl t r z) = J (-R) R fun z => f (cyl t r z) := (intervalIntegral.integral_eq_integral_of_support_subset fun z h => by
    --> t r z : ℝ;  h : z ∈ Function.support fun z => f (cyl t r z)  ⊢ z ∈ Set.Ioc (-R) R
    have := not_le.1 (mt (H t r z) h); constructor <;> nlinarith [sq_nonneg r]).symm
  rw [← I.e, Measure.volume_eq_prod, integral_prod_symm _ I.i, ← integral_comp_polarCoord_symm]
  --> ⊢ ∫ (p : ℝ × ℝ) in polarCoord.target, p.1 • ∫ (x : ℝ), f ((x, ↑polarCoord.symm p).2.1 • ek 0 + (x, ↑polarCoord.symm p).2.2 • ek 1 + (x, ↑polarCoord.symm p).1 • ek 2) = …
  change ∫ p : ℝ × ℝ in Set.Ioi 0 ×ˢ Set.Ioo (-π) π, p.1*∫ z, f (cyl p.2 p.1 z) = _
  --> ⊢ ∫ (p : ℝ × ℝ) in Set.Ioi 0 ×ˢ Set.Ioo (-π) π, p.1 * ∫ (z : ℝ), f (cyl p.2 p.1 z) = …
  rw [setIntegral_eq_of_subset_of_forall_diff_eq_zero (s := Set.Ioc 0 R ×ˢ Set.Ioo (-π) π) (measurableSet_Ioi.prod measurableSet_Ioo) (Set.prod_mono Set.Ioc_subset_Ioi_self le_rfl)]
  --> ⊢ ∫ (x : ℝ × ℝ) in Set.Ioc 0 R ×ˢ Set.Ioo (-π) π, x.1 * ∫ (z : ℝ), f (cyl x.2 x.1 z) ∂volume = …
  · simp only [z, CI]
    --> ⊢ ∫ (x : ℝ × ℝ) in Set.Ioc 0 R ×ˢ Set.Ioo (-π) π, x.1 * J (-R) R fun z => f (cyl x.2 x.1 z) ∂volume = J (-π) π fun t => J 0 R fun r => r * J (-R) R fun z => f (cyl t r z)
    rw [Jsw ppi.le p.le (fun t r => r*J (-R) R fun z => f (cyl t r z)), Measure.volume_eq_prod, setIntegral_prod]
    --> ⊢ (∫ (x : ℝ) in Set.Ioc 0 R, ∫ (y : ℝ) in Set.Ioo (-π) π, (x, y).1 * J (-R) R fun z => f (cyl (x, y).2 (x, y).1 z)) = J 0 R fun y => J (-π) π fun x => y * J (-R) R fun z => f (cyl x y z)
    · simp only [J, intervalIntegral.integral_of_le p.le, intervalIntegral.integral_of_le ppi.le, integral_Ioc_eq_integral_Ioo]
    --> ⊢ IntegrableOn (fun x => …) (Set.Ioc 0 R ×ˢ Set.Ioo (-π) π) (volume.prod volume)
    exact (ContinuousOn.integrableOn_compact (isCompact_Icc.prod isCompact_Icc) (Continuous.continuousOn (by fun_prop))).mono_set (Set.prod_mono Set.Ioc_subset_Icc_self Set.Ioo_subset_Icc_self)
  --> ⊢ ∀ x ∈ Set.Ioi 0 ×ˢ Set.Ioo (-π) π \ Set.Ioc 0 R ×ˢ Set.Ioo (-π) π, x.1 * ∫ (z : ℝ), f (cyl x.2 x.1 z) = 0
  · rintro x ⟨a, b⟩
    --> x : ℝ × ℝ;  a : x ∈ Set.Ioi 0 ×ˢ Set.Ioo (-π) π;  b : x ∉ Set.Ioc 0 R ×ˢ Set.Ioo (-π) π
    have : R < x.1 := not_le.1 fun h => b ⟨⟨a.1, h⟩, a.2⟩
    simp [fun z => H x.2 x.1 z (by nlinarith)]
end
noncomputable section
open MeasureTheory Numerics Finset Real
set_option maxHeartbeats 1000000
set_option maxRecDepth 10000
structure Ok (c : ℕ) : Prop where
  F : Facts
  lt : c < nc
  w : ∀ k < nk, 0 < zw k
  L : 0 ≤ Lam (geo c)
  a0 : 0 < sa (geo c) 0
  a1 : 0 < sa (geo c) 1
  d : 0 < sd (geo c)
  aa : Lam (geo c)/sa (geo c) 0+1/sa (geo c) 1 ≤ 1+Lam (geo c)
  t : 0 < tt c
  o : 0 < ro c
  s : 0 < ns c
  n0 : 0 < nr c
  n1 : nr c ≤ nt c
  n2 : 0 < nz c
  k : 0 < cr c
  r0 : rr c 0 = 0
  r : ∀ i < nt c, rr c i < rr c (i+1)
  z : ∀ j < nz c, zz c j < zz c (j+1)
  f0 : 0 < far c
  f1 : far c ≤ rr c (nt c)
  f2 : zz c 0 ≤ -far c
  f3 : far c+1 ≤ zz c (nz c)
  f4 : ∀ k < nk, |zc k|+1000*zw k ≤ far c
  q : ∀ k < nq, 0 ≤ qq c k ∧ 0 < qv c k
  g1 : gap c ≤ -mu c-tt c*(12*(1+Lam (geo c))/far c+kk (2*sv 999) 0/2)
  g2 : 0 ≤ ql c (nz c) 0+gap c
  l0 : fl c 0 = 0
  l1 : fl c (nz c) = 0
lemma mkOk (F : Facts) {c} (h : c < nc) : Ok c := by
  obtain ⟨L, a0, a1, d, aa, t, o, s, n0, n1, n2, k, r0, r, z, f0, f1, f2, f3, f4, q, g1, g2, l0, l1⟩ := F.2.1.2 c h
  --> L : 0 ≤ Lam (geo c);  a0 : 0 < sa (geo c) 0;  a1 : 0 < sa (geo c) 1;  d : 0 < sd (geo c)
  --> aa : Lam (geo c) / sa (geo c) 0 + 1 / sa (geo c) 1 ≤ 1 + Lam (geo c);  t : 0 < tt c;  o : 0 < ro c
  --> s : 0 < ns c;  n0 : 0 < nr c;  n1 : nr c ≤ nt c;  n2 : 0 < nz c;  k : 0 < cr c;  r0 : rr c 0 = 0
  --> r : ∀ i < nt c, rr c i < rr c (i + 1);  z : ∀ j < nz c, zz c j < zz c (j + 1);  f0 : 0 < far c
  --> f1 : far c ≤ rr c (nt c);  f2 : zz c 0 ≤ -far c;  f3 : far c + 1 ≤ zz c (nz c)
  --> f4 : ∀ k < nk, |zc k| + 1000 * zw k ≤ far c;  q : ∀ k < nq, 0 ≤ qq c k ∧ 0 < qv c k
  --> g1 : gap c ≤ -mu c - tt c * (12 * (1 + Lam (geo c)) / far c + kk (2 * sv 999) 0 / 2)
  --> g2 : 0 ≤ ql c (nz c) 0 + gap c;  l0 : fl c 0 = 0;  l1 : fl c (nz c) = 0
  exact ⟨F, h, F.2.1.1, L, a0, a1, d, aa, t, o, s, n0, n1, n2, k, r0, r, z, f0, f1, f2, f3, f4, q, g1, g2, l0, l1⟩
lemma cover (z : ℕ → ℝ) {n x} (p : 0 < n) (a : z 0 ≤ x) (b : x ≤ z n) : ∃ j < n, z j ≤ x ∧ x ≤ z (j+1) := by
  induction n, p using Nat.le_induction with
  | base => exact ⟨0, one_pos, a, b⟩
  | succ n _ ih =>
    rcases le_total x (z n) with h|h
    · obtain ⟨j, l, k⟩ := ih h; exact ⟨j, by omega, k⟩
    · exact ⟨n, by omega, h, b⟩
def bb (g s : ℕ) (z : ℝ) := sl g s+∑ k ∈ range nk, cf g s k*lz k z
def bb1 (g s : ℕ) (z : ℝ) := ∑ k ∈ range nk, cf g s k*(-2*((z-zc k)/zw k)*lz k z^2/zw k)
def bb2 (g s : ℕ) (z : ℝ) := ∑ k ∈ range nk, cf g s k*(6*lz k z^2-8*lz k z^3)/zw k^2
def qf (c : ℕ) (z : ℝ) := -Lam (geo c)/4*(bb2 (geo c) 0 z/bb (geo c) 0 z^3)
def cZ (c : ℕ) (z : ℝ) := ck c (bb (geo c) 0 z)
def ww (c n : ℕ) (r z : ℝ) := ∑ k ∈ range nq, qq c k*kk (sv n+qv c k) (sa (geo c) 1^2*r^2+(mp (geo c) 1 z-qc c k)^2)-kk (2*sv n) 0/2
def WW (c : ℕ) (r z : ℝ) := (range 1000).sup' ⟨0, by simp⟩ fun n => ww c n r z
def ccl (c n : ℕ) (r z : ℝ) := Lam (geo c)/√(sa (geo c) 0^2*r^2+(mp (geo c) 0 z-n*sd (geo c))^2+ro c^2)-(1+Lam (geo c))/√(r^2+(z-n)^2+ro c^2)
def U0 (c : ℕ) (r z : ℝ) := tt c*(WW c r z+8*ccl c 0 r z+4*ccl c 1 r z)-mu c
def Near (c j p : ℕ) (z : ℝ) := ∀ k < nk, |lz k z-ll c j p k| ≤ Numerics.le c j p k
lemma lz0 (k z) : 0 ≤ lz k z ∧ lz k z ≤ 1 := ⟨by unfold lz; positivity, div_le_one_of_le₀ (by simp [sq_nonneg]) (by positivity)⟩
lemma mps (g s) : ContDiff ℝ (⊤:ℕ∞) (mp g s) := ContDiff.add (by fun_prop) (ContDiff.sum fun k _ => contDiff_const.mul (ContDiff.arctan (by fun_prop)))
@[fun_prop] lemma mpc (g s) : Continuous (mp g s) := (mps g s).continuous
@[fun_prop] lemma lzc (k) : Continuous (lz k) := by unfold lz; /-> ⊢ Continuous fun z => 1 / (1 + ((z - zc k) / zw k) ^ 2) -/ fun_prop (disch := intros; /-> x✝ : ℝ  ⊢ 1 + ((x✝ - zc k) / zw k) ^ 2 ≠ 0 -/ positivity)
@[fun_prop] lemma bbc (g s) : Continuous (bb g s) := by unfold bb; /-> ⊢ Continuous fun z => sl g s + ∑ k ∈ range nk, cf g s k * lz k z -/ fun_prop
lemma svp (n) : 0 < sv n := by unfold sv; /-> ⊢ 0 < 1.04 ^ n / 10000 -/ positivity
lemma zab {c j p z} : z ∈ Set.Icc (zs c j p) (zs c j (p+1)) ↔ |z-zm c j p| ≤ zh c j p := by
  rw [abs_le, zm, zh]; /-> ⊢ … ↔ -((zs c j (p + 1) - zs c j p) / 2) ≤ z - (zs c j p + zs c j (p + 1)) / 2 ∧ z - (zs c j p + zs c j (p + 1)) / 2 ≤ (zs c j (p + 1) - zs c j p) / 2 -/ constructor <;> rintro ⟨a, b⟩ <;> constructor <;> linarith
lemma mab {a b x y : ℝ} (h : |a| ≤ x) (k : |b| ≤ y) : |a*b| ≤ x*y := abs_mul a b ▸ mul_le_mul h k (abs_nonneg _) ((abs_nonneg _).trans h)
lemma Near.b {c j p z} (N : Near c j p z) (s) : |bb (geo c) s z-bm c s j p| ≤ be c s j p := by
  rw [bb, bm, add_sub_add_left_eq_sub, ← sum_sub_distrib]
  --> ⊢ |∑ x ∈ range nk, (cf (geo c) s x * lz x z - cf (geo c) s x * ll c j p x)| ≤ be c s j p
  exact (abs_sum_le_sum_abs _ _).trans (sum_le_sum fun k h => by rw [← mul_sub]; /-> k : ℕ;  h : k ∈ range nk  ⊢ |cf (geo c) s k * (lz k z - ll c j p k)| ≤ |cf (geo c) s k| * le c j p k -/ exact mab le_rfl (N k (mem_range.1 h)))
lemma clb {m lo hi n R S : ℝ} (m0 : 0 ≤ m) (p : 0 < lo) (a : lo ≤ R) (b : R ≤ hi) (s : 0 < S) (l : S ≤ R+n) : cl m (1+m) lo hi n ≤ m/√S-(1+m)/√R := by
  have K {x y d : ℝ} (p : 0 < x) (l : x ≤ y) (q : 0 ≤ d) : 1/√y-1/√(y+d) ≤ 1/√x-1/√(x+d) := by
    have e {x : ℝ} (p : 0 < x) : 1/√x-1/√(x+d) = d/(√x*√(x+d)*(√x+√(x+d))) := by
      field_simp; /-> ⊢ (√(x + d) - √x) * (√x + √(x + d)) = d -/ linear_combination sq_sqrt (by positivity : 0 ≤ x+d)-sq_sqrt p.le
    rw [e p, e (p.trans_le l)]; /-> ⊢ d / (√y * √(y + d) * (√y + √(y + d))) ≤ d / (√x * √(x + d) * (√x + √(x + d))) -/ gcongr
  have u : 1/√R ≤ 1/√lo := by gcongr
  have v : 1/√(R+n) ≤ 1/√S := by gcongr
  unfold cl; split_ifs with q
  --> q : n < 0  ⊢ m / √(hi + n) - m / √hi - 1 / √lo ≤ m / √S - (1 + m) / √R
  · have := K (s.trans_le l) (by linarith : R+n ≤ hi+n) (neg_nonneg.2 q.le)
    --> this : 1 / √(hi + n) - 1 / √(hi + n + -n) ≤ 1 / √(R + n) - 1 / √(R + n + -n)
    simp only [add_neg_cancel_right] at this; /-> this : 1 / √(hi + n) - 1 / √hi ≤ 1 / √(R + n) - 1 / √R -/ linear_combination u+m*v+m*this
  --> q : ¬n < 0  ⊢ m / √(lo + n) - (1 + m) / √lo ≤ m / √S - (1 + m) / √R
  · linear_combination u+m*v+m*K p a (not_lt.1 q)
namespace Ok
variable {c : ℕ} (h : Ok c) {i j p q : ℕ} {r z : ℝ}
include h
lemma rmo (a : i ≤ j) (b : j ≤ nt c) : rr c i ≤ rr c j := by
  induction j, a using Nat.le_induction with
  --> b : i ≤ nt c  ⊢ rr c i ≤ rr c i
  | base => rfl
  --> n : ℕ;  hmn✝ : i ≤ n;  ih : n ≤ nt c → rr c i ≤ rr c n;  b : n + 1 ≤ nt c  ⊢ rr c i ≤ rr c (n + 1)
  | succ n _ ih => exact (ih (by omega)).trans (h.r n b).le
lemma rp (b : i ≤ nt c) : 0 ≤ rr c i := h.r0 ▸ h.rmo i.zero_le b
lemma rse (i) : rs c i 0 = rr c i ∧ rs c i (ns c) = rr c (i+1) := by simp [rs, h.s.ne']
lemma zse (i) : zs c i 0 = zz c i ∧ zs c i (ns c) = zz c (i+1) := by simp [zs, h.s.ne']
lemma rsp (b : i < nt c) (q) : 0 ≤ rs c i q ∧ rs c i q ≤ rs c i (q+1) := by
  have := h.rp b.le; have := sub_pos.2 (h.r i b); unfold rs; /-> this✝ : 0 ≤ rr c i;  this : 0 < rr c (i + 1) - rr c i  ⊢ 0 ≤ rr c i + (rr c (i + 1) - rr c i) * ↑q / ↑(ns c) ∧ rr c i + (rr c (i + 1) - rr c i) * ↑q / ↑(ns c) ≤ rr c i + (rr c (i + 1) - rr c i) * ↑(q + 1) / ↑(ns c) -/ exact ⟨by positivity, by gcongr; /-> ⊢ q ≤ q + 1 -/ simp⟩
lemma zcov (a : zz c j ≤ z) (b : z ≤ zz c (j+1)) : ∃ p < ns c, |z-zm c j p| ≤ zh c j p := by
  obtain ⟨p, l, k⟩ := cover (zs c j) h.s ((h.zse j).1 ▸ a) ((h.zse j).2 ▸ b); /-> p : ℕ;  l : p < ns c;  k : zs c j p ≤ z ∧ z ≤ zs c j (p + 1) -/ exact ⟨p, l, zab.1 k⟩
lemma near (l : j < nz c) (a : |z-zm c j p| ≤ zh c j p) : Near c j p z := fun k hk => by
  --> ⊢ |lz k z - ll c j p k| ≤ le c j p k
  have w := h.w k hk
  --> w : 0 < zw k
  rw [ll, Numerics.le, if_pos l, if_pos l]; unfold lz
  --> ⊢ |1 / (1 + ((z - zc k) / zw k) ^ 2) - 1 / (1 + ((zm c j p - zc k) / zw k) ^ 2)| ≤ 1 / (1 + ((zm c j p - zc k) / zw k) ^ 2) * (zh c j p / zw k) * (1 + zh c j p / zw k)
  have a : |(z-zc k)/zw k-(zm c j p-zc k)/zw k| ≤ zh c j p/zw k := by rw [← sub_div, sub_sub_sub_cancel_right, abs_div, abs_of_pos w]; /-> ⊢ |z - zm c j p| / zw k ≤ zh c j p / zw k -/ gcongr
  generalize (z-zc k)/zw k = x, (zm c j p-zc k)/zw k = y, zh c j p/zw k = d at a ⊢
  --> x y d : ℝ;  a : |x - y| ≤ d  ⊢ |1 / (1 + x ^ 2) - 1 / (1 + y ^ 2)| ≤ 1 / (1 + y ^ 2) * d * (1 + d)
  rw [show 1/(1+x^2)-1/(1+y^2) = 1/(1+y^2)*(x-y)*(-(x+y)/(1+x^2)) by field_simp; /-> ⊢ 1 + y ^ 2 - (1 + x ^ 2) = -((x - y) * (x + y)) -/ ring]
  --> ⊢ |1 / (1 + y ^ 2) * (x - y) * (-(x + y) / (1 + x ^ 2))| ≤ 1 / (1 + y ^ 2) * d * (1 + d)
  refine mab (mab (abs_of_pos (by positivity)).le a) ?_
  --> ⊢ |-(x + y) / (1 + x ^ 2)| ≤ 1 + d
  have d0 := mul_nonneg ((abs_nonneg _).trans a) (sq_nonneg x)
  --> d0 : 0 ≤ d * x ^ 2
  rw [abs_le] at a; rw [abs_le, le_div_iff₀ (by positivity), div_le_iff₀ (by positivity)]
  --> a : -d ≤ x - y ∧ x - y ≤ d  ⊢ -(1 + d) * (1 + x ^ 2) ≤ -(x + y) ∧ -(x + y) ≤ (1 + d) * (1 + x ^ 2)
  constructor <;> linarith [sq_nonneg (x-1), sq_nonneg (x+1)]
lemma nout (a : z ≤ zz c 0 ∨ zz c (nz c) ≤ z) : Near c (nz c) 0 z := fun k hk => by
  --> ⊢ |lz k z - ll c (nz c) 0 k| ≤ le c (nz c) 0 k
  have w := h.w k hk
  --> w : 0 < zw k
  rw [ll, Numerics.le, if_neg (lt_irrefl _), if_neg (lt_irrefl _), sub_zero, abs_of_nonneg (lz0 _ _).1, lz, div_le_iff₀ (by positivity)]
  --> ⊢ 1 ≤ 1e-6 * (1 + ((z - zc k) / zw k) ^ 2)
  have : 1000 ≤ |(z-zc k)/zw k| := by
    rw [abs_div, abs_of_pos w, le_div_iff₀ w]
    --> ⊢ 1000 * zw k ≤ |z - zc k|
    rcases a with a|a <;> linarith [h.f2, h.f3, h.f4 k hk, abs_sub_abs_le_abs_sub z (zc k), le_abs_self z, neg_abs_le z]
  rw [← sq_abs]; /-> ⊢ 1 ≤ 1e-6 * (1 + |(z - zc k) / zw k| ^ 2) -/ nlinarith
lemma ax (l : j ≤ nz c) (m : p < ns c) (N : Near c j p z) : (0.5 ≤ bb (geo c) 0 z ∧ 0 < bb (geo c) 1 z ∧ Lam (geo c)/bb (geo c) 0 z+1/bb (geo c) 1 z ≤ 1+Lam (geo c) ∧ 0 < cZ c z) ∧ 0 < cz c j ∧ cz c j ≤ cZ c z ∧ ql c j p ≤ qf c z := by
  obtain ⟨a, b, d, e, f⟩ := h.F.2.2.1 c h.lt j (by omega) p m
  --> a : 0.5 ≤ blo c 0 j p;  b : 0 < blo c 1 j p;  d : 0 < cz c j;  e : cz c j ≤ ck c (blo c 0 j p)
  --> f : Lam (geo c) / blo c 0 j p + 1 / blo c 1 j p ≤ 1 + Lam (geo c)
  have lo (s) : blo c s j p ≤ bb (geo c) s z := by unfold blo; /-> ⊢ bm c s j p - be c s j p ≤ bb (geo c) s z -/ linarith [(abs_le.1 (N.b s)).1]
  have hi : bb (geo c) 0 z ≤ bm c 0 j p+be c 0 j p := by linarith [(abs_le.1 (N.b 0)).2]
  have l0 := lo 0; have l1 := lo 1; have L := h.L
  --> l0 : blo c 0 j p ≤ bb (geo c) 0 z;  l1 : blo c 1 j p ≤ bb (geo c) 1 z;  L : 0 ≤ Lam (geo c)
  have a0 : 0 < blo c 0 j p := by linarith
  have b0 := a0.trans_le l0
  --> b0 : 0 < bb (geo c) 0 z
  have e : cz c j ≤ cZ c z := e.trans (by unfold cZ ck; /-> ⊢ (1 + Lam (geo c) - Lam (geo c) / blo c 0 j p ^ 2) / 2 - 48 * (1 + Lam (geo c)) * tt c * ro c ≤ (1 + Lam (geo c) - Lam (geo c) / bb (geo c) 0 z ^ 2) / 2 - 48 * (1 + Lam (geo c)) * tt c * ro c -/ gcongr)
  refine ⟨⟨a.trans l0, b.trans_le l1, le_trans (by gcongr) f, d.trans_le e⟩, d, e, mul_le_mul_of_nonpos_left ?_ (by linarith)⟩
  --> ⊢ bb2 (geo c) 0 z / bb (geo c) 0 z ^ 3 ≤ max (b2 c j p / blo c 0 j p ^ 3) (b2 c j p / (bm c 0 j p + be c 0 j p) ^ 3)
  have B : bb2 (geo c) 0 z ≤ b2 c j p := sum_le_sum fun k hk => by
    --> k : ℕ;  hk : k ∈ range nk
    --> ⊢ cf (geo c) 0 k * (6 * lz k z ^ 2 - 8 * lz k z ^ 3) / zw k ^ 2 ≤ (cf (geo c) 0 k * (6 * ll c j p k ^ 2 - 8 * ll c j p k ^ 3) + |cf (geo c) 0 k| * (12 * (ll c j p k + le c j p k) * le c j p k)) / zw k ^ 2
    have n := N k (mem_range.1 hk)
    --> n : |lz k z - ll c j p k| ≤ le c j p k
    obtain ⟨x0, x1⟩ := lz0 k z
    --> x0 : 0 ≤ lz k z;  x1 : lz k z ≤ 1
    obtain ⟨y0, y1⟩ : 0 ≤ ll c j p k ∧ ll c j p k ≤ 1 := by unfold ll; split_ifs; /-> h✝ : j < nz c  ⊢ 0 ≤ lz k (zm c j p) ∧ lz k (zm c j p) ≤ 1 -/ exacts [lz0 _ _, by simp]
    generalize lz k z = x, ll c j p k = y, Numerics.le c j p k = e at n x0 x1 y0 y1 ⊢
    --> x y e : ℝ;  n : |x - y| ≤ e;  x0 : 0 ≤ x;  x1 : x ≤ 1;  y0 : 0 ≤ y;  y1 : y ≤ 1
    --> ⊢ cf (geo c) 0 k * (6 * x ^ 2 - 8 * x ^ 3) / zw k ^ 2 ≤ (cf (geo c) 0 k * (6 * y ^ 2 - 8 * y ^ 3) + |cf (geo c) 0 k| * (12 * (y + e) * e)) / zw k ^ 2
    have : |6*(x+y)-8*(x^2+x*y+y^2)| ≤ 12*(y+e) := by rw [abs_le] at n ⊢; /-> n : -e ≤ x - y ∧ x - y ≤ e  ⊢ -(12 * (y + e)) ≤ … ∧ 6 * (x + y) - 8 * (x ^ 2 + x * y + y ^ 2) ≤ 12 * (y + e) -/ constructor <;> nlinarith [n.1, n.2, mul_nonneg x0 y0]
    refine div_le_div_of_nonneg_right ?_ (sq_nonneg _)
    --> ⊢ cf (geo c) 0 k * (6 * x ^ 2 - 8 * x ^ 3) ≤ cf (geo c) 0 k * (6 * y ^ 2 - 8 * y ^ 3) + |cf (geo c) 0 k| * (12 * (y + e) * e)
    linear_combination le_of_abs_le (mab (le_refl |cf (geo c) 0 k|) (mab this n))
  refine (div_le_div_of_nonneg_right B (by positivity)).trans ?_
  --> ⊢ b2 c j p / bb (geo c) 0 z ^ 3 ≤ max (b2 c j p / blo c 0 j p ^ 3) (b2 c j p / (bm c 0 j p + be c 0 j p) ^ 3)
  rcases le_total 0 (b2 c j p) with s|s
  --> s : 0 ≤ b2 c j p
  · exact le_max_of_le_left (by gcongr)
  --> s : b2 c j p ≤ 0
  · exact le_max_of_le_right (by rw [div_eq_mul_inv, div_eq_mul_inv]; /-> ⊢ b2 c j p * (bb (geo c) 0 z ^ 3)⁻¹ ≤ b2 c j p * ((bm c 0 j p + be c 0 j p) ^ 3)⁻¹ -/ exact mul_le_mul_of_nonpos_left (by gcongr) s)
lemma all (z) : 0.5 ≤ bb (geo c) 0 z ∧ 0 < bb (geo c) 1 z ∧ Lam (geo c)/bb (geo c) 0 z+1/bb (geo c) 1 z ≤ 1+Lam (geo c) ∧ 0 < cZ c z := by
  by_cases a : z ≤ zz c 0 ∨ zz c (nz c) ≤ z
  --> a : z ≤ zz c 0 ∨ zz c (nz c) ≤ z
  · exact (h.ax le_rfl h.s (h.nout a)).1
  --> a : ¬(z ≤ zz c 0 ∨ zz c (nz c) ≤ z)
  push Not at a
  --> a : zz c 0 < z ∧ z < zz c (nz c)
  obtain ⟨j, l, a, b⟩ := cover _ h.n2 a.1.le a.2.le
  --> j : ℕ;  l : j < nz c;  a : zz c j ≤ z;  b : z ≤ zz c (j + 1)
  obtain ⟨p, m, a⟩ := h.zcov a b
  --> p : ℕ;  m : p < ns c;  a : |z - zm c j p| ≤ zh c j p
  exact (h.ax l.le m (h.near l a)).1
lemma bp (z) : 0 < bb (geo c) 0 z := by linarith [(h.all z).1]
lemma md (g s z) : HasDerivAt (mp g s) (bb g s z) z :=
  ((((hasDerivAt_id' z).const_mul (sl g s)).const_add (so g s)).fun_add (HasDerivAt.fun_sum (u := range nk) fun k _ => (((hasDerivAt_id' z).sub_const (zc k)).div_const (zw k)).arctan.const_mul (cf g s k*zw k))).congr_deriv (by
    --> ⊢ sl g s * 1 + ∑ i ∈ range nk, cf g s i * zw i * (1 / (1 + ((z - zc i) / zw i) ^ 2) * (1 / zw i)) = bb g s z
    rw [bb, mul_one]; congr 1; refine sum_congr rfl fun k hk => ?_; have := h.w k (mem_range.1 hk); rw [lz]; /-> k : ℕ;  hk : k ∈ range nk;  this : 0 < zw k  ⊢ cf g s k * zw k * (1 / (1 + ((z - zc k) / zw k) ^ 2) * (1 / zw k)) = cf g s k * (1 / (1 + ((z - zc k) / zw k) ^ 2)) -/ field_simp)
lemma dif : Dif (mp (geo c) 0) (bb (geo c) 0) (bb1 (geo c) 0) (bb2 (geo c) 0) := by
  have x (k z) := ((hasDerivAt_id' z).sub_const (zc k)).div_const (zw k)
  --> x : ∀ (k : ℕ) (z : ℝ), HasDerivAt (fun x => (x - zc k) / zw k) (1 / zw k) z
  have l (k z) : HasDerivAt (lz k) (-2*((z-zc k)/zw k)*lz k z^2/zw k) z := ((hasDerivAt_const z 1).fun_div (((x k z).fun_pow 2).const_add 1) (by positivity)).congr_deriv (by rw [lz, div_pow 1]; norm_num; /-> k : ℕ;  z : ℝ  ⊢ -(2 * ((z - zc k) / zw k) * (zw k)⁻¹) / (1 + ((z - zc k) / zw k) ^ 2) ^ 2 = -(2 * ((z - zc k) / zw k) * ((1 + ((z - zc k) / zw k) ^ 2) ^ 2)⁻¹) / zw k -/ ring)
  refine ⟨mps _ _, h.md _ _, fun z => (HasDerivAt.fun_sum fun k _ => (l k z).const_mul _).const_add _, fun z => HasDerivAt.fun_sum fun k _ => (((((x k z).const_mul (-2)).fun_mul ((l k z).fun_pow 2)).div_const _).const_mul _).congr_deriv ?_, 0.5, by norm_num, fun z => (h.all z).1⟩
  --> z : ℝ;  k : ℕ;  x✝ : k ∈ range nk
  --> ⊢ cf (geo c) 0 k * ((-2 * (1 / zw k) * lz k z ^ 2 + -2 * ((z - zc k) / zw k) * (↑2 * lz k z ^ (2 - 1) * (-2 * ((z - zc k) / zw k) * lz k z ^ 2 / zw k))) / zw k) = cf (geo c) 0 k * (6 * lz k z ^ 2 - 8 * lz k z ^ 3) / zw k ^ 2
  have : lz k z*(1+((z-zc k)/zw k)^2) = 1 := div_mul_cancel₀ _ (by positivity)
  norm_num; /-> ⊢ cf (geo c) 0 k * ((-(2 * (zw k)⁻¹ * lz k z ^ 2) + -(2 * ((z - zc k) / zw k) * (2 * lz k z * (-(2 * ((z - zc k) / zw k) * lz k z ^ 2) / zw k)))) / zw k) = … -/ linear_combination 8*cf (geo c) 0 k*lz k z^2/zw k^2*this
lemma cq : Continuous (qf c) := by unfold qf bb2; /-> ⊢ Continuous fun z => -Lam (geo c) / 4 * ((∑ k ∈ range nk, cf (geo c) 0 k * (6 * lz k z ^ 2 - 8 * lz k z ^ 3) / zw k ^ 2) / bb (geo c) 0 z ^ 3) -/ fun_prop (disch := simp [(h.bp _).ne'])
lemma cc : Continuous (cZ c) := by unfold cZ ck; /-> ⊢ Continuous fun z => (1 + Lam (geo c) - Lam (geo c) / bb (geo c) 0 z ^ 2) / 2 - 48 * (1 + Lam (geo c)) * tt c * ro c -/ fun_prop (disch := simp [(h.bp _).ne'])
lemma cU : C2 (U0 c) := by
  have := h.o
  --> this : 0 < ro c
  have a : C2 (WW c) := Continuous.finset_sup'_apply _ fun n _ => by unfold ww; /-> n : ℕ;  x✝ : n ∈ range 1000  ⊢ Continuous fun p => ∑ k ∈ range nq, qq c k * kk (sv n + qv c k) (sa (geo c) 1 ^ 2 * p.1 ^ 2 + (mp (geo c) 1 p.2 - qc c k) ^ 2) - kk (2 * sv n) 0 / 2 -/ fun_prop
  have b (n) : C2 (ccl c n) := by unfold ccl; /-> ⊢ Continuous fun p => Lam (geo c) / √(sa (geo c) 0 ^ 2 * p.1 ^ 2 + (mp (geo c) 0 p.2 - ↑n * sd (geo c)) ^ 2 + ro c ^ 2) - (1 + Lam (geo c)) / √(p.1 ^ 2 + (p.2 - ↑n) ^ 2 + ro c ^ 2) -/ fun_prop (disch := intros; positivity)
  exact (((a.add ((b 0).const_mul 8)).add ((b 1).const_mul 4)).const_mul _).sub continuous_const
lemma dev (l : j < nz c) (a : |z-zm c j p| ≤ zh c j p) (s) : |mp (geo c) s z-z-(mp (geo c) s (zm c j p)-zm c j p)| ≤ de c s j p := by
  have := (convex_Icc (zs c j p) (zs c j (p+1))).norm_image_sub_le_of_norm_hasDerivWithin_le (C := |bm c s j p-1|+be c s j p) (x := zm c j p) (fun z _ => ((h.md (geo c) s z).fun_sub (hasDerivAt_id' z)).hasDerivWithinAt)
    (fun z k => by rw [norm_eq_abs]; linarith [(h.near l (zab.1 k)).b s, abs_sub_le (bb (geo c) s z) (bm c s j p) 1]) (zab.2 (by simpa using (abs_nonneg _).trans a)) (zab.2 a)
  --> this : ‖mp (geo c) s z - z - (mp (geo c) s (zm c j p) - zm c j p)‖ ≤ (|bm c s j p - 1| + be c s j p) * ‖z - zm c j p‖
  exact this.trans (mul_le_mul_of_nonneg_left a (add_nonneg (abs_nonneg _) ((abs_nonneg _).trans ((h.near l a).b s))))
lemma cel (k : i < nt c) (l : j < nz c) : si c i j < 1000 ∧ 0 < ve c i j+Numerics.eta c i j ∧ hs c i j < hb c i j ∧ if i < nr c then 0 ≤ Numerics.eta c i j ∧ 0 < er c i j ∧ 0 < ez c i j else Numerics.eta c i j ≤ -gap c :=
  (h.F.2.2.2.2.2.2.2.1 j (l.trans_le (h.F.2.2.2.2.2.2.1.2 c h.lt)) c h.lt).resolve_left (by omega) i k
lemma sub (k : i < nt c) (l : j < nz c) : ∃ X : ℕ → ℕ → ℝ, ∑ q ∈ range (ns c), ∑ p ∈ range (ns c), rm c i q/X q p ≤ hb c i j ∧ ∀ q < ns c, ∀ p < ns c, 0 < X q p ∧
    ∀ r z, rs c i q ≤ r → r ≤ rs c i (q+1) → |z-zm c j p| ≤ zh c j p → X q p ≤ U0 c r z+Numerics.eta c i j+if i < nr c then ql c j p else 0 := by
  obtain ⟨s, v, H, _⟩ := h.cel k l
  --> s : si c i j < 1000;  v : 0 < ve c i j + eta c i j;  H : hs c i j < hb c i j
  --> right✝ : if i < nr c then 0 ≤ eta c i j ∧ 0 < er c i j ∧ 0 < ez c i j else eta c i j ≤ -gap c
  obtain ⟨X, hX, e⟩ : ∃ X : ℕ → ℕ → ℝ, hs c i j = ∑ q ∈ range (ns c), ∑ p ∈ range (ns c), pinv (rm c i q) (X q p) (hb c i j) ∧ ∀ q p r z, rs c i q ≤ r → r ≤ rs c i (q+1) → |z-zm c j p| ≤ zh c j p → X q p ≤ U0 c r z+Numerics.eta c i j+if i < nr c then ql c j p else 0 := by
    refine ⟨_, rfl, fun q p r z r1 r2' a => ?_⟩
    --> q p : ℕ;  r z : ℝ;  r1 : rs c i q ≤ r;  r2' : r ≤ rs c i (q + 1);  a : |z - zm c j p| ≤ zh c j p
    --> ⊢ (long)
    have r0 := (h.rsp k q).1
    --> r0 : 0 ≤ rs c i q  ⊢ (long)
    have s1 : r2 c i q ≤ r^2 := pow_le_pow_left₀ r0 r1 2
    have s2 : r^2 ≤ r2 c i (q+1) := pow_le_pow_left₀ (r0.trans r1) r2' 2
    have o := h.o
    --> o : 0 < ro c  ⊢ (long)
    have sq' {x y : ℝ} (h : |x| ≤ y) : x^2 ≤ y^2 := sq_le_sq' (abs_le.1 h).1 (abs_le.1 h).2
    have C (n) : cl (Lam (geo c)) (1+Lam (geo c)) (r2 c i q+ylo c j p n) (r2 c i (q+1)+yhi c j p n) (rn c i q+nn c j p n) ≤ ccl c n r z := by
      refine clb h.L (by unfold r2 ylo; positivity) ?_ ?_ (by positivity) ?_
      --> ⊢ r2 c i q + ylo c j p n ≤ r ^ 2 + (z - ↑n) ^ 2 + ro c ^ 2
      · have := pow_le_pow_left₀ (le_max_right _ _) (max_le (by linarith [abs_sub_le (zm c j p) z n, abs_sub_comm z (zm c j p)] : |zm c j p-n|-zh c j p ≤ |z-n|) (abs_nonneg _)) 2
        --> this : max (|zm c j p - ↑n| - zh c j p) 0 ^ 2 ≤ |z - ↑n| ^ 2
        rw [sq_abs] at this; unfold ylo; /-> this : max (|zm c j p - ↑n| - zh c j p) 0 ^ 2 ≤ (z - ↑n) ^ 2  ⊢ r2 c i q + (max (|zm c j p - ↑n| - zh c j p) 0 ^ 2 + ro c ^ 2) ≤ r ^ 2 + (z - ↑n) ^ 2 + ro c ^ 2 -/ linarith
      --> ⊢ r ^ 2 + (z - ↑n) ^ 2 + ro c ^ 2 ≤ r2 c i (q + 1) + yhi c j p n
      · unfold yhi; /-> ⊢ r ^ 2 + (z - ↑n) ^ 2 + ro c ^ 2 ≤ r2 c i (q + 1) + ((|zm c j p - ↑n| + zh c j p) ^ 2 + ro c ^ 2) -/ linarith [sq' (by linarith [abs_sub_le z (zm c j p) n] : |z-n| ≤ |zm c j p-n|+zh c j p)]
      --> ⊢ sa (geo c) 0 ^ 2 * r ^ 2 + (mp (geo c) 0 z - ↑n * sd (geo c)) ^ 2 + ro c ^ 2 ≤ r ^ 2 + (z - ↑n) ^ 2 + ro c ^ 2 + (rn c i q + nn c j p n)
      · have u : (sa (geo c) 0^2-1)*r^2 ≤ rn c i q := (le_total 0 (sa (geo c) 0^2-1)).elim (fun s => le_max_of_le_right (mul_le_mul_of_nonneg_left s2 s)) fun s => le_max_of_le_left (mul_le_mul_of_nonpos_left s1 s)
        have d := h.dev l a 0
        --> d : |mp (geo c) 0 z - z - (mp (geo c) 0 (zm c j p) - zm c j p)| ≤ de c 0 j p
        have b := le_refl |mp (geo c) 0 (zm c j p)-n*sd (geo c)-(zm c j p-n)|
        --> b : |mp (geo c) 0 (zm c j p) - ↑n * sd (geo c) - (zm c j p - ↑n)| ≤ |mp (geo c) 0 (zm c j p) - ↑n * sd (geo c) - (zm c j p - ↑n)|
        have m {a b x y : ℝ} (h : |a| ≤ x) (k : |b| ≤ y) := le_of_abs_le (mab h k)
        --> m : ∀ {a b x y : ℝ}, |a| ≤ x → |b| ≤ y → a * b ≤ x * y
        unfold nn nzb; linear_combination u+2*m d (le_refl |zm c j p-n|)+2*m d a+2*m d b+m d d+2*m b a
    have W : ∑ k ∈ range nq, (qq c k*kk (sv (si c i j)+qv c k) (d0 c i j k)+bet c i j k*d0 c i j k-bet c i j k*gu c j p k-bet c i j k*(sa (geo c) 1^2*r2 c i (q+1)))-kk (2*sv (si c i j)) 0/2 ≤ WW c r z := by
      refine le_trans (sub_le_sub_right (sum_le_sum fun k hk => ?_) _) (le_sup' (fun n => ww c n r z) (mem_range.2 s))
      --> k : ℕ;  hk : k ∈ range nq
      --> ⊢ … - … ≤ qq c k * kk (sv (si c i j) + qv c k) (sa (geo c) 1 ^ 2 * r ^ 2 + (mp (geo c) 1 z - qc c k) ^ 2)
      obtain ⟨q0, v0⟩ := h.q k (mem_range.1 hk)
      --> q0 : 0 ≤ qq c k;  v0 : 0 < qv c k
      have k0 := k1p (add_pos (svp (si c i j)) v0) (d0 c i j k)
      --> k0 : 0 ≤ k1 (sv (si c i j) + qv c k) (d0 c i j k)
      have g : (mp (geo c) 1 z-qc c k)^2 ≤ gu c j p k := sq' (by
        --> ⊢ |mp (geo c) 1 z - qc c k| ≤ |gm c j p - qc c k| + de c 1 j p + zh c j p
        refine le_of_eq_of_le ?_ ((abs_add_three _ _ _).trans (add_le_add (add_le_add le_rfl (h.dev l a 1)) a)); rw [gm]; congr 1; /-> ⊢ mp (geo c) 1 z - qc c k = mp (geo c) 1 (zm c j p) - qc c k + (mp (geo c) 1 z - z - (mp (geo c) 1 (zm c j p) - zm c j p)) + (z - zm c j p) -/ ring)
      unfold bet
      --> ⊢ … + qq c k * k1 (sv (si c i j) + qv c k) (d0 c i j k) * d0 c i j k - qq c k * k1 (sv (si c i j) + qv c k) (d0 c i j k) * gu c j p k - qq c k * k1 (sv (si c i j) + qv c k) (d0 c i j k) * (sa (geo c) 1 ^ 2 * r2 c i (q + 1)) ≤ …
      linear_combination qq c k*ktan (sv (si c i j)+qv c k) (d0 c i j k) (sa (geo c) 1^2*r^2+(mp (geo c) 1 z-qc c k)^2)+qq c k*k1 (sv (si c i j)+qv c k) (d0 c i j k)*(g+sa (geo c) 1^2*s2)
    rw [sum_sub_distrib, sum_sub_distrib, ← sum_mul] at W
    --> W : ∑ x ∈ range nq, (qq c x * kk (sv (si c i j) + qv c x) (d0 c i j x) + bet c i j x * d0 c i j x) - ∑ x ∈ range nq, bet c i j x * gu c j p x - (∑ i_1 ∈ range nq, bet c i j i_1) * (sa (geo c) 1 ^ 2 * r2 c i (q + 1)) - kk (2 * sv (si c i j)) 0 / 2 ≤ WW c r z
    --> ⊢ (long)
    have t := h.t
    --> t : 0 < tt c  ⊢ (long)
    dsimp only [U0]; linear_combination tt c*(W+8*C 0+4*C 1)
  have B : 0 ≤ hb c i j := by
    have := sub_nonneg.2 (pow_le_pow_left₀ (h.rp k.le) (h.r i k).le 2); unfold hb; /-> this : 0 ≤ rr c (i + 1) ^ 2 - rr c i ^ 2  ⊢ 0 ≤ ↑(ns c) * ((rr c (i + 1) ^ 2 - rr c i ^ 2) / 2) / (ve c i j + eta c i j) -/ positivity
  have P (q x) : 0 ≤ pinv (rm c i q) x (hb c i j) := by
    have := sub_nonneg.2 (pow_le_pow_left₀ (h.rsp k q).1 (h.rsp k q).2 2); unfold pinv rm; /-> this : 0 ≤ rs c i (q + 1) ^ 2 - rs c i q ^ 2  ⊢ 0 ≤ if 0 < x then (rs c i (q + 1) ^ 2 - rs c i q ^ 2) / 2 / x else hb c i j -/ split_ifs <;> positivity
  rw [hX] at H
  --> H : ∑ q ∈ range (ns c), ∑ p ∈ range (ns c), pinv (rm c i q) (X q p) (hb c i j) < hb c i j
  have Q (q) (a : q ∈ range (ns c)) (p) (b : p ∈ range (ns c)) : 0 < X q p := by
    by_contra n
    --> n : ¬0 < X q p  ⊢ False
    have := ((single_le_sum (fun p _ => P q (X q p)) b).trans (single_le_sum (fun q _ => sum_nonneg fun p _ => P q (X q p)) a)).trans_lt H
    --> this : pinv (rm c i q) (X q p) (hb c i j) < hb c i j
    simp [pinv, n] at this
  exact ⟨X, le_of_eq_of_le (sum_congr rfl fun q a => sum_congr rfl fun p b => (if_pos (Q q a p b)).symm) H.le, fun q a p b => ⟨Q q (mem_range.2 a) p (mem_range.2 b), e q p⟩⟩
lemma out (a : far c ≤ r ∨ z ≤ zz c 0 ∨ zz c (nz c) ≤ z) : gap c ≤ U0 c r z := by
  have L := h.L; have f := h.f0; have t := h.t
  --> L : 0 ≤ Lam (geo c);  f : 0 < far c;  t : 0 < tt c
  have C (n : ℕ) (l : (n:ℝ) ≤ 1) : 0-(1+Lam (geo c))/far c ≤ ccl c n r z := by
    refine sub_le_sub (by positivity) ?_
    --> ⊢ (1 + Lam (geo c)) / √(r ^ 2 + (z - ↑n) ^ 2 + ro c ^ 2) ≤ (1 + Lam (geo c)) / far c
    gcongr; apply le_sqrt_of_sq_le
    --> ⊢ far c ^ 2 ≤ r ^ 2 + (z - ↑n) ^ 2 + ro c ^ 2
    have n0 : (0:ℝ) ≤ n := by positivity
    rcases a with a|a|a
    --> a : far c ≤ r
    · linarith [pow_le_pow_left₀ f.le a 2, sq_nonneg (z-n), sq_nonneg (ro c)]
    --> a : z ≤ zz c 0
    · linarith [pow_le_pow_left₀ f.le (by linarith [h.f2] : far c ≤ n-z) 2, sq_nonneg r, sq_nonneg (ro c)]
    --> a : zz c (nz c) ≤ z
    · linarith [pow_le_pow_left₀ f.le (by linarith [h.f3] : far c ≤ z-n) 2, sq_nonneg r, sq_nonneg (ro c)]
  have W : 0-kk (2*sv 999) 0/2 ≤ WW c r z := le_trans (sub_le_sub_right (sum_nonneg fun k hk => mul_nonneg (h.q k (mem_range.1 hk)).1 (kkp (add_pos (svp _) (h.q k (mem_range.1 hk)).2) _).le) _) (le_sup' (fun n => ww c n r z) (by simp : 999 ∈ range 1000))
  unfold U0; /-> ⊢ gap c ≤ tt c * (WW c r z + 8 * ccl c 0 r z + 4 * ccl c 1 r z) - mu c -/ linear_combination h.g1+tt c*(W+8*C 0 (by simp)+4*C 1 (by simp))
lemma ring (a : rr c (nr c) ≤ r) (z) : gap c ≤ U0 c r z := by
  by_cases b : far c ≤ r ∨ z ≤ zz c 0 ∨ zz c (nz c) ≤ z
  --> b : far c ≤ r ∨ z ≤ zz c 0 ∨ zz c (nz c) ≤ z
  · exact h.out b
  --> b : ¬(far c ≤ r ∨ z ≤ zz c 0 ∨ zz c (nz c) ≤ z)
  push Not at b
  --> b : r < far c ∧ zz c 0 < z ∧ z < zz c (nz c)
  have n : nr c < nt c := h.n1.lt_of_ne fun e => by rw [e] at a; /-> a : rr c (nt c) ≤ r;  e : nr c = nt c  ⊢ False -/ linarith [h.f1, b.1]
  obtain ⟨j, l, u, v⟩ := cover _ h.n2 b.2.1.le b.2.2.le
  --> j : ℕ;  l : j < nz c;  u : zz c j ≤ z;  v : z ≤ zz c (j + 1)
  obtain ⟨p, m, w⟩ := h.zcov u v
  --> p : ℕ;  m : p < ns c;  w : |z - zm c j p| ≤ zh c j p
  obtain ⟨i, k, u, v⟩ := cover (fun i => rr c (nr c+i)) (n := nt c-nr c) (by omega) a (by rw [Nat.add_sub_cancel' n.le]; /-> ⊢ r ≤ rr c (nt c) -/ linarith [h.f1, b.1])
  --> i : ℕ;  k : i < nt c - nr c;  u : rr c (nr c + i) ≤ r;  v : r ≤ rr c (nr c + (i + 1))
  obtain ⟨q, o, u, v⟩ := cover (rs c (nr c+i)) (x := r) h.s (by rwa [(h.rse _).1]) (by rwa [(h.rse _).2])
  --> q : ℕ;  o : q < ns c;  u : rs c (nr c + i) q ≤ r;  v : r ≤ rs c (nr c + i) (q + 1)
  have k : nr c+i < nt c := by omega
  obtain ⟨X, _, H⟩ := h.sub k l
  --> X : ℕ → ℕ → ℝ
  --> left✝ : ∑ q ∈ range (ns c), ∑ p ∈ range (ns c), rm c (nr c + i) q / X q p ≤ hb c (nr c + i) j
  --> H : ∀ q < ns c, ∀ p < ns c, 0 < X q p ∧ ∀ (r z : ℝ), rs c (nr c + i) q ≤ r → r ≤ rs c (nr c + i) (q + 1) → |z - zm c j p| ≤ zh c j p → X q p ≤ U0 c r z + eta c (nr c + i) j + if nr c + i < nr c then ql c j p else 0
  have x := (H q o p m).1.trans_le ((H q o p m).2 r z u v w)
  --> x : 0 < U0 c r z + eta c (nr c + i) j + if nr c + i < nr c then ql c j p else 0
  have y := (h.cel k l).2.2.2
  --> y : if nr c + i < nr c then 0 ≤ eta c (nr c + i) j ∧ 0 < er c (nr c + i) j ∧ 0 < ez c (nr c + i) j else eta c (nr c + i) j ≤ -gap c
  rw [if_neg (by omega)] at x y; /-> x : 0 < U0 c r z + eta c (nr c + i) j + 0;  y : eta c (nr c + i) j ≤ -gap c -/ linarith
lemma harm (k : i < nr c) (l : j < nz c) {f : ℝ → ℝ → ℝ} (cf : C2 f) {u} (hu : CI (rr c i) (rr c (i+1)) (zz c j) (zz c (j+1)) f = ms c i j*u) :
    (ve c i j+Numerics.eta c i j)*ms c i j*u^2 ≤ CI (rr c i) (rr c (i+1)) (zz c j) (zz c (j+1)) fun r z => (U0 c r z+qf c z)*f r z^2+Numerics.eta c i j*f r z^2 := by
  have k' := k.trans_le h.n1
  --> k' : i < nt c
  obtain ⟨X, B, H⟩ := h.sub k' l
  --> X : ℕ → ℕ → ℝ;  B : ∑ q ∈ range (ns c), ∑ p ∈ range (ns c), rm c i q / X q p ≤ hb c i j
  --> H : ∀ q < ns c, ∀ p < ns c, 0 < X q p ∧ ∀ (r z : ℝ), rs c i q ≤ r → r ≤ rs c i (q + 1) → |z - zm c j p| ≤ zh c j p → X q p ≤ U0 c r z + eta c i j + if i < nr c then ql c j p else 0
  have v := (h.cel k' l).2.1
  --> v : 0 < ve c i j + eta c i j
  have := h.cU; have := h.cq; have s := h.s
  --> this✝ : Continuous fun p => U0 c p.1 p.2;  this : Continuous (qf c);  s : 0 < ns c
  obtain ⟨y, hy⟩ : ∃ y, y = (ve c i j+Numerics.eta c i j)*u := ⟨_, rfl⟩
  have z0 := sub_pos.2 (h.z j l)
  --> z0 : 0 < zz c (j + 1) - zz c j
  have S := sum_le_sum fun q (a : q ∈ range (ns c)) => sum_le_sum fun p (b : p ∈ range (ns c)) => Cle (c := zs c j p) (d := zs c j (p+1)) (h.rsp k' q).1 (h.rsp k' q).2 (by unfold zs; gcongr; /-> q : ℕ;  a : q ∈ range (ns c);  p : ℕ;  b : p ∈ range (ns c)  ⊢ p ≤ p + 1 -/ simp)
    (fun r z => 2*y*f r z) (fun r z => ((U0 c r z+qf c z)*f r z^2+Numerics.eta c i j*f r z^2)+y^2/X q p) fun r z r1 r2 z1 z2 => by
      --> q : ℕ;  a : q ∈ range (ns c);  p : ℕ;  b : p ∈ range (ns c);  r z : ℝ;  r1 : rs c i q ≤ r
      --> r2 : r ≤ rs c i (q + 1);  z1 : zs c j p ≤ z;  z2 : z ≤ zs c j (p + 1)
      --> ⊢ 2 * y * f r z ≤ (U0 c r z + qf c z) * f r z ^ 2 + eta c i j * f r z ^ 2 + y ^ 2 / X q p
      obtain ⟨x, e⟩ := H q (mem_range.1 a) p (mem_range.1 b)
      --> x : 0 < X q p
      --> e : ∀ (r z : ℝ), rs c i q ≤ r → r ≤ rs c i (q + 1) → |z - zm c j p| ≤ zh c j p → X q p ≤ U0 c r z + eta c i j + if i < nr c then ql c j p else 0
      have w := zab.1 ⟨z1, z2⟩
      --> w : |z - zm c j p| ≤ zh c j p
      have e := e r z r1 r2 w
      --> e : X q p ≤ U0 c r z + eta c i j + if i < nr c then ql c j p else 0
      rw [if_pos k] at e
      --> e : X q p ≤ U0 c r z + eta c i j + ql c j p
      linear_combination f r z^2*(e+(h.ax l.le (mem_range.1 b) (h.near l w)).2.2.2)+amg (H := y) (t := y^2/X q p) (le_of_eq (by field_simp)) x.le (by positivity) (f r z)
  --> S : (∑ i_1 ∈ range (ns c), ∑ i_2 ∈ range (ns c), CI (rs c i i_1) (rs c i (i_1 + 1)) (zs c j i_2) (zs c j (i_2 + 1)) fun r z => 2 * y * f r z) ≤ ∑ i_1 ∈ range (ns c), ∑ i_2 ∈ range (ns c), CI (rs c i i_1) (rs c i (i_1 + 1)) (zs c j i_2) (zs c j (i_2 + 1)) fun r z => (U0 c r z + qf c z) * f r z ^ 2 + eta c i j * f r z ^ 2 + y ^ 2 / X i_1 i_2
  have e (q p) : (rs c i (q+1)^2-rs c i q^2)/2*(zs c j (p+1)-zs c j p)*(y^2/X q p) = y^2*(zz c (j+1)-zz c j)/ns c*(rm c i q/X q p) := by unfold rm zs; push_cast; /-> ⊢ … * (zz c j + (zz c (j + 1) - zz c j) * (↑p + 1) / ↑(ns c) - (zz c j + (zz c (j + 1) - zz c j) * ↑p / ↑(ns c))) * (y ^ 2 / X q p) = … * ((rs c i (q + 1) ^ 2 - rs c i q ^ 2) / 2 / X q p) -/ ring
  simp (disch := fun_prop) only [Cadd, Cmul, Ck, sum_add_distrib, e, ← mul_sum] at S ⊢
  --> ⊢ … ≤ (CI (rr c i) (rr c (i + 1)) (zz c j) (zz c (j + 1)) fun r z => (U0 c r z + qf c z) * f r z ^ 2) + eta c i j * CI (rr c i) (rr c (i + 1)) (zz c j) (zz c (j + 1)) fun r z => f r z ^ 2
  rw [Cgr _ _ _ _ f, Cgr _ _ _ _ (fun r z => f r z^2), Cgr _ _ _ _ (fun r z => (U0 c r z+qf c z)*f r z^2)] at S
  --> S : 2 * y * CI (rs c i 0) (rs c i (ns c)) (zs c j 0) (zs c j (ns c)) f ≤ ((CI (rs c i 0) (rs c i (ns c)) (zs c j 0) (zs c j (ns c)) fun r z => (U0 c r z + qf c z) * f r z ^ 2) + eta c i j * CI (rs c i 0) (rs c i (ns c)) (zs c j 0) (zs c j (ns c)) fun r z => f r z ^ 2) + y ^ 2 * (zz c (j + 1) - zz c j) / ↑(ns c) * ∑ i_1 ∈ range (ns c), ∑ i_2 ∈ range (ns c), rm c i i_1 / X i_1 i_2
  simp only [h.rse, h.zse, hu] at S
  --> S : 2 * y * (ms c i j * u) ≤ ((CI (rr c i) (rr c (i + 1)) (zz c j) (zz c (j + 1)) …) + eta c i j * CI (rr c i) (rr c (i + 1)) (zz c j) (zz c (j + 1)) fun r z => f r z ^ 2) + …
  have B := mul_le_mul_of_nonneg_left B (by positivity : 0 ≤ y^2*(zz c (j+1)-zz c j)/ns c)
  --> B : y ^ 2 * (zz c (j + 1) - zz c j) / ↑(ns c) * … ≤ y ^ 2 * (zz c (j + 1) - zz c j) / ↑(ns c) * hb c i j
  rw [show y^2*(zz c (j+1)-zz c j)/ns c*hb c i j = y*ms c i j*u by rw [hy, hb, ms]; field_simp] at B
  --> B : … ≤ y * ms c i j * u
  subst hy; /-> e : ∀ (q p : ℕ), … * (((ve c i j + eta c i j) * u) ^ 2 / X q p) = ((ve c i j + eta c i j) * u) ^ 2 * (zz c (j + 1) - zz c j) / ↑(ns c) * (rm c i q / X q p);  S : 2 * ((ve c i j + eta c i j) * u) * (ms c i j * u) ≤ … + ((ve c i j + eta c i j) * u) ^ 2 * (zz c (j + 1) - zz c j) / ↑(ns c) * …;  B : ((ve c i j + eta c i j) * u) ^ 2 * (zz c (j + 1) - zz c j) / ↑(ns c) * … ≤ (ve c i j + eta c i j) * u * ms c i j * u -/ linarith
lemma barta {f g : ℝ → ℝ} (D : ∀ x, HasDerivAt f (g x) x) (cg : Continuous g) : 0 ≤ J (zz c 0) (zz c (nz c)) fun z => cZ c z*g z^2+(qf c z+gap c)*f z^2 := by
  have cf : Continuous f := continuous_iff_continuousAt.2 fun x => (D x).continuousAt
  have := h.cc; have := h.cq
  --> this✝ : Continuous (cZ c);  this : Continuous (qf c)
  rw [← Jgr _ _ (by fun_prop)]
  --> ⊢ 0 ≤ ∑ j ∈ range (nz c), J (zz c j) (zz c (j + 1)) fun z => cZ c z * g z ^ 2 + (qf c z + gap c) * f z ^ 2
  refine le_of_eq_of_le (by rw [sum_range_sub fun j => fl c j*f (zz c j)^2]; simp [h.l0, h.l1]) (sum_le_sum (f := fun j => fl c (j+1)*f (zz c (j+1))^2-fl c j*f (zz c j)^2) fun j l => ?_)
  --> j : ℕ;  l : j ∈ range (nz c)  ⊢ fl c (j + 1) * f (zz c (j + 1)) ^ 2 - fl c j * f (zz c j) ^ 2 ≤ …
  rw [mem_range] at l
  --> l : j < nz c
  have z0 := sub_pos.2 (h.z j l)
  --> z0 : 0 < zz c (j + 1) - zz c j
  have H := h.F.2.2.2.1 c h.lt j l
  --> H : ∀ p < ns c, (fl c (j + 1) - fl c j) / (zz c (j + 1) - zz c j) + max (fl c j ^ 2) (fl c (j + 1) ^ 2) / cz c j ≤ ql c j p + gap c
  have hs := div_mul_cancel₀ (fl c (j+1)-fl c j) z0.ne'
  --> hs : (fl c (j + 1) - fl c j) / (zz c (j + 1) - zz c j) * (zz c (j + 1) - zz c j) = fl c (j + 1) - fl c j
  generalize (fl c (j+1)-fl c j)/(zz c (j+1)-zz c j) = s at *
  --> s : ℝ;  H : ∀ p < ns c, s + max (fl c j ^ 2) (fl c (j + 1) ^ 2) / cz c j ≤ ql c j p + gap c
  --> hs : s * (zz c (j + 1) - zz c j) = fl c (j + 1) - fl c j
  have e := Jf (zz c j) (zz c (j+1)) (f := fun z => s*f z^2+2*((fl c j+s*(z-zz c j))*f z*g z)) fun z => (((((hasDerivAt_id' z).sub_const (zz c j)).const_mul s).const_add (fl c j)).fun_mul ((D z).fun_pow 2)).congr_deriv (by norm_num; /-> z : ℝ  ⊢ (fl c j + s * (z - zz c j)) * (2 * f z * g z) = 2 * ((fl c j + s * (z - zz c j)) * f z * g z) -/ ring)
  --> e : (J (zz c j) (zz c (j + 1)) fun z => s * f z ^ 2 + 2 * ((fl c j + s * (z - zz c j)) * f z * g z)) = (fl c j + s * (zz c (j + 1) - zz c j)) * f (zz c (j + 1)) ^ 2 - (fl c j + s * (zz c j - zz c j)) * f (zz c j) ^ 2
  refine le_of_eq_of_le (by rw [e, hs]; ring) (Jle (h.z j l).le (fun z => s*f z^2+2*((fl c j+s*(z-zz c j))*f z*g z)) _ fun z a b => ?_)
  --> z : ℝ;  a : zz c j ≤ z;  b : z ≤ zz c (j + 1)
  --> ⊢ s * f z ^ 2 + 2 * ((fl c j + s * (z - zz c j)) * f z * g z) ≤ cZ c z * g z ^ 2 + (qf c z + gap c) * f z ^ 2
  obtain ⟨p, m, w⟩ := h.zcov a b
  --> p : ℕ;  m : p < ns c;  w : |z - zm c j p| ≤ zh c j p
  obtain ⟨_, c0, c1, q⟩ := h.ax l.le m (h.near l w)
  --> left✝ : 0.5 ≤ bb (geo c) 0 z ∧ 0 < bb (geo c) 1 z ∧ Lam (geo c) / bb (geo c) 0 z + 1 / bb (geo c) 1 z ≤ 1 + Lam (geo c) ∧ 0 < cZ c z
  --> c0 : 0 < cz c j;  c1 : cz c j ≤ cZ c z;  q : ql c j p ≤ qf c z
  have M : (fl c j+s*(z-zz c j))^2 ≤ max (fl c j^2) (fl c (j+1)^2) := (even_two.convexOn_pow (𝕜 := ℝ)).le_max_of_mem_segment trivial trivial (by
    --> ⊢ fl c j + s * (z - zz c j) ∈ segment ℝ (fl c j) (fl c (j + 1))
    rw [segment_eq_uIcc, Set.mem_uIcc]; /-> ⊢ fl c j ≤ fl c j + s * (z - zz c j) ∧ fl c j + s * (z - zz c j) ≤ fl c (j + 1) ∨ fl c (j + 1) ≤ fl c j + s * (z - zz c j) ∧ fl c j + s * (z - zz c j) ≤ fl c j -/ rcases le_total 0 s with k|k <;> [left; right] <;> constructor <;> nlinarith)
  have := amg (H := (fl c j+s*(z-zz c j))*f z) (t := max (fl c j^2) (fl c (j+1)^2)/cz c j*f z^2) (by rw [← mul_assoc, mul_div_cancel₀ _ c0.ne']; linear_combination f z^2*M) c0.le (by positivity) (g z)
  --> this : 2 * ((fl c j + s * (z - zz c j)) * f z * g z) ≤ cz c j * g z ^ 2 + max (fl c j ^ 2) (fl c (j + 1) ^ 2) / cz c j * f z ^ 2
  linear_combination this+g z^2*c1+f z^2*(q+H p m)
end Ok
end
noncomputable section
open MeasureTheory Numerics Finset Real
set_option maxHeartbeats 1000000
set_option maxRecDepth 10000
def SS (c : ℕ) (f : ℕ → ℕ → ℝ) := ∑ i ∈ range (nr c), ∑ j ∈ range (nz c), f i j
def BB (c m : ℕ) (u v : ℕ → ℕ → ℝ) := SS c fun i j => dg c m i j*(u i j*v i j)+kr c i j*((u i j-u (i-1) j)*(v i j-v (i-1) j))+kz c i j*((u i j-u i (j-1))*(v i j-v i (j-1)))
lemma SSa (c f g) : SS c (fun i j => f i j+g i j) = SS c f+SS c g := by simp only [SS, sum_add_distrib]
lemma SSb (c f g) : SS c (fun i j => f i j-g i j) = SS c f-SS c g := by simp only [SS, sum_sub_distrib]
lemma SSm (c f) (a : ℝ) : SS c (fun i j => a*f i j) = a*SS c f := by simp only [SS, mul_sum]
lemma SSe {c} {f g : ℕ → ℕ → ℝ} (h : ∀ i j, f i j = g i j) : SS c f = SS c g := by rw [funext₂ h]
lemma SSl {c} {f g : ℕ → ℕ → ℝ} (h : ∀ i < nr c, ∀ j < nz c, f i j ≤ g i j) : SS c f ≤ SS c g := sum_le_sum fun i a => sum_le_sum fun j b => h i (mem_range.1 a) j (mem_range.1 b)
lemma shf (n) (g : ℕ → ℝ) (h : g 0 = 0) : ∑ i ∈ range n, (if i+1 < n then g (i+1) else 0) = ∑ i ∈ range n, g i := by
  cases n with
  --> ⊢ (∑ i ∈ range 0, if i + 1 < 0 then g (i + 1) else 0) = ∑ i ∈ range 0, g i
  | zero => rfl
  --> ⊢ (∑ i ∈ range (n + 1), if i + 1 < n + 1 then g (i + 1) else 0) = ∑ i ∈ range (n + 1), g i
  | succ n => rw [sum_range_succ, sum_range_succ', h, if_neg (lt_irrefl _)]; congr 1; /-> ⊢ (∑ x ∈ range n, if x + 1 < n + 1 then g (x + 1) else 0) = ∑ k ∈ range n, g (k + 1) -/ exact sum_congr rfl fun i h => if_pos (by simpa using h)
lemma sbp (n) (k u v : ℕ → ℝ) : ∑ i ∈ range n, k i*((u i-u (i-1))*(v i-v (i-1))) = ∑ i ∈ range n, (k i*(u i-u (i-1))-if i+1 < n then k (i+1)*(u (i+1)-u i) else 0)*v i := by
  have := shf n (fun i => k i*(u i-u (i-1))*v (i-1)) (by simp)
  --> this : (∑ i ∈ range n, if i + 1 < n then k (i + 1) * (u (i + 1) - u (i + 1 - 1)) * v (i + 1 - 1) else 0) = ∑ i ∈ range n, k i * (u i - u (i - 1)) * v (i - 1)
  simp only [Nat.add_sub_cancel] at this
  --> this : (∑ x ∈ range n, if x + 1 < n then k (x + 1) * (u (x + 1) - u x) * v x else 0) = …
  conv_rhs => simp only [sub_mul, ite_mul, zero_mul]
  --> ⊢ … = ∑ x ∈ range n, (k x * (u x - u (x - 1)) * v x - if x + 1 < n then k (x + 1) * (u (x + 1) - u x) * v x else 0)
  rw [sum_sub_distrib, this, ← sum_sub_distrib]; sc; /-> x✝ : x✝¹ ∈ range n  ⊢ k x✝¹ * ((u x✝¹ - u (x✝¹ - 1)) * (v x✝¹ - v (x✝¹ - 1))) = k x✝¹ * (u x✝¹ - u (x✝¹ - 1)) * v x✝¹ - k x✝¹ * (u x✝¹ - u (x✝¹ - 1)) * v (x✝¹ - 1) -/ ring
lemma Bap (c m a v) : BB c m (ph c m a) v = SS c fun i j => ap c m a i j*v i j := by
  simp only [BB, ap, add_mul, SSa]; congr 1; congr 1
  --> ⊢ (SS c fun i j => dg c m i j * (ph c m a i j * v i j)) = SS c fun i j => dg c m i j * ph c m a i j * v i j
  · simp only [mul_assoc]
  --> ⊢ (SS c fun i j => kr c i j * ((ph c m a i j - ph c m a (i - 1) j) * (v i j - v (i - 1) j))) = SS c fun i j => (kr c i j * (ph c m a i j - ph c m a (i - 1) j) - if i + 1 < nr c then kr c (i + 1) j * (ph c m a (i + 1) j - ph c m a i j) else 0) * v i j
  · rw [SS, SS, sum_comm, sum_comm (s := range (nr c))]; /-> ⊢ ∑ y ∈ range (nz c), ∑ x ∈ range (nr c), kr c x y * ((ph c m a x y - ph c m a (x - 1) y) * (v x y - v (x - 1) y)) = ∑ y ∈ range (nz c), ∑ x ∈ range (nr c), (kr c x y * (ph c m a x y - ph c m a (x - 1) y) - if x + 1 < nr c then kr c (x + 1) y * (ph c m a (x + 1) y - ph c m a x y) else 0) * v x y -/ exact sum_congr rfl fun j _ => sbp _ (kr c · j) (ph c m a · j) (v · j)
  --> ⊢ (SS c fun i j => kz c i j * ((ph c m a i j - ph c m a i (j - 1)) * (v i j - v i (j - 1)))) = SS c fun i j => (kz c i j * (ph c m a i j - ph c m a i (j - 1)) - if j + 1 < nz c then kz c i (j + 1) * (ph c m a i (j + 1) - ph c m a i j) else 0) * v i j
  · exact sum_congr rfl fun i _ => sbp ..
lemma lehm {V} [AddCommGroup V] [Module ℝ V] (B : V →ₗ[ℝ] V →ₗ[ℝ] ℝ) (sy : ∀ u v, B u v = B v u) {n} (l : V →ₗ[ℝ] Fin n → ℝ) (φ : Fin n → V) (p : ∀ u, l u = 0 → 0 ≤ B u u)
    (q : ∀ x : Fin n → ℝ, ∑ a, ∑ b, x a*B (φ a) (φ b)*x b+∑ a, x a^2 ≤ 0) (u) : 0 ≤ B u u+∑ a, B (φ a) u^2 := by
  let T := Fintype.linearCombination ℝ φ
  have e (x v) : B (T x) v = ∑ a, x a*B (φ a) v := by simp [T, Fintype.linearCombination_apply]
  have q (x) : B (T x) (T x)+∑ a, x a^2 ≤ 0 := le_of_eq_of_le (by rw [e]; congr 1; sc; rw [sy, e, mul_sum]; sc; rw [sy]; ring) (q x)
  obtain ⟨x, hx⟩ := LinearMap.surjective_of_injective (f := l ∘ₗ T) ((injective_iff_map_eq_zero _).2 fun x h => funext fun a => by
    --> x : Fin n → ℝ;  h : (l ∘ₗ T) x = 0;  a : Fin n  ⊢ x a = 0 a
    have := single_le_sum (fun a _ => sq_nonneg (x a)) (mem_univ a)
    --> this : x a ^ 2 ≤ ∑ x_1, x x_1 ^ 2
    exact (sq_nonpos_iff _).1 (by linarith [q x, p _ h])) (l u)
  --> x : Fin n → ℝ;  hx : (l ∘ₗ T) x = l u
  have a := p (u-T x) (by rw [map_sub, ← hx]; /-> ⊢ (l ∘ₗ T) x - l (T x) = 0 -/ simp)
  --> a : 0 ≤ (B (u - T x)) (u - T x)
  simp only [map_sub, LinearMap.sub_apply] at a
  --> a : 0 ≤ (B u) u - (B (T x)) u - ((B u) (T x) - (B (T x)) (T x))
  rw [sy u (T x), e x u] at a
  --> a : 0 ≤ (B u) u - ∑ a, x a * (B (φ a)) u - (∑ a, x a * (B (φ a)) u - (B (T x)) (T x))
  have : 0 ≤ ∑ a, (x a+B (φ a) u)^2 := by positivity
  simp only [add_sq, sum_add_distrib, mul_assoc, ← mul_sum] at this; /-> this : 0 ≤ ∑ x_1, x x_1 ^ 2 + 2 * ∑ i, x i * (B (φ i)) u + ∑ x, (B (φ x)) u ^ 2 -/ linarith [q x]
lemma lnk (n) (L R u e : ℕ → ℝ) (l : ∀ i < n, 0 ≤ L i) (r : ∀ i < n, 0 < R i) : ∑ i ∈ range n, hm (R (i-1)) (L i)*((u i-u (i-1))*(u i-u (i-1))) ≤ ∑ i ∈ range n, (L i*(u i-e i)^2+R i*(e (i+1)-u i)^2) := by
  cases n with
  --> l : ∀ i < 0, 0 ≤ L i;  r : ∀ i < 0, 0 < R i  ⊢ ∑ i ∈ range 0, … ≤ ∑ i ∈ range 0, …
  | zero => simp
  | succ n =>
    --> l : ∀ i < n + 1, 0 ≤ L i;  r : ∀ i < n + 1, 0 < R i
    --> ⊢ ∑ i ∈ range (n + 1), … ≤ ∑ i ∈ range (n + 1), …
    rw [sum_add_distrib, sum_range_succ', sum_range_succ', sum_range_succ]
    --> ⊢ ∑ k ∈ range n, hm (R (k + 1 - 1)) (L (k + 1)) * ((u (k + 1) - u (k + 1 - 1)) * (u (k + 1) - u (k + 1 - 1))) + hm (R (0 - 1)) (L 0) * ((u 0 - u (0 - 1)) * (u 0 - u (0 - 1))) ≤ ∑ k ∈ range n, L (k + 1) * (u (k + 1) - e (k + 1)) ^ 2 + L 0 * (u 0 - e 0) ^ 2 + (∑ x ∈ range n, R x * (e (x + 1) - u x) ^ 2 + R n * (e (n + 1) - u n) ^ 2)
    have : ∑ i ∈ range n, hm (R i) (L (i+1))*((u (i+1)-u i)*(u (i+1)-u i)) ≤ ∑ i ∈ range n, (L (i+1)*(u (i+1)-e (i+1))^2+R i*(e (i+1)-u i)^2) := sum_le_sum fun i h => by
      --> i : ℕ;  h : i ∈ range n
      --> ⊢ hm (R i) (L (i + 1)) * ((u (i + 1) - u i) * (u (i + 1) - u i)) ≤ L (i + 1) * (u (i + 1) - e (i + 1)) ^ 2 + R i * (e (i + 1) - u i) ^ 2
      rw [mem_range] at h
      --> h : i < n
      rw [hm, div_mul_eq_mul_div, div_le_iff₀ (add_pos_of_pos_of_nonneg (r i (by omega)) (l _ (by omega)))]
      --> ⊢ R i * L (i + 1) * … ≤ (… + R i * (e (i + 1) - u i) ^ 2) * (R i + L (i + 1))
      linarith [sq_nonneg (L (i+1)*(u (i+1)-e (i+1))-R i*(e (i+1)-u i))]
    rw [sum_add_distrib] at this; simp only [Nat.add_sub_cancel, Nat.zero_sub]
    --> this : … ≤ ∑ x ∈ range n, L (x + 1) * (u (x + 1) - e (x + 1)) ^ 2 + ∑ x ∈ range n, R x * (e (x + 1) - u x) ^ 2
    --> ⊢ ∑ x ∈ range n, hm (R x) (L (x + 1)) * ((u (x + 1) - u x) * (u (x + 1) - u x)) + hm (R 0) (L 0) * ((u 0 - u 0) * (u 0 - u 0)) ≤ …
    linarith [mul_nonneg (l 0 (by omega)) (sq_nonneg (u 0-e 0)), mul_nonneg (r n (by omega)).le (sq_nonneg (e (n+1)-u n))]
abbrev CK (c i j : ℕ) (f : ℝ → ℝ → ℝ) := CI (rr c i) (rr c (i+1)) (zz c j) (zz c (j+1)) f
def av (c : ℕ) (f : ℝ → ℝ → ℝ) (i j : ℕ) := CI (rr c i) (rr c (i+1)) (zz c j) (zz c (j+1)) f/ms c i j
namespace Ok
variable {c : ℕ} (h : Ok c) {i j m : ℕ}
include h
lemma disc (hm : m < 3) (u) : 0 ≤ BB c m u u+∑ a : Fin (rk c m), (SS c fun i j => ap c m a i j*u i j)^2 := by
  simp only [← Bap]
  --> ⊢ 0 ≤ BB c m u u + ∑ x, BB c m (ph c m ↑x) u ^ 2
  let st (u : ℕ → ℕ → ℝ) (j i : ℕ) := u (if i < nr c then i else i-nr c) (if i < nr c then j-1 else j)
  refine lehm (LinearMap.mk₂ ℝ (BB c m) ?_ ?_ ?_ ?_) (fun u v => SSe fun i j => by ring) (n := rk c m)
    ⟨⟨fun u a => ∑ i ∈ range (nr c+nr c), st u (lr c m a) i*lw c m a (lr c m a) i, fun u v => by ext; simp only [st, Pi.add_apply, add_mul, sum_add_distrib]⟩, fun s u => by ext; simp [st, mul_sum, mul_assoc]⟩ (fun a => ph c m a) (fun u z => ?_) (fun x => ?_) u
  --> ⊢ ∀ (m₁ m₂ n : ℕ → ℕ → ℝ), BB c m (m₁ + m₂) n = BB c m m₁ n + BB c m m₂ n
  iterate 4 (intros; simp only [BB, smul_eq_mul, ← SSa, ← SSm, Pi.add_apply, Pi.smul_apply]; exact SSe fun i j => by ring)
  --> z : { toFun := fun u a => ∑ i ∈ range (nr c + nr c), st u (lr c m ↑a) i * lw c m (↑a) (lr c m ↑a) i, map_add' := ⋯, map_smul' := ⋯ } u = 0
  --> ⊢ 0 ≤ ((LinearMap.mk₂ ℝ (BB c m) ⋯ ⋯ ⋯ ⋯) u) u
  · have z (a) (l : a ∈ range (rk c m)) : ∑ i ∈ range (nr c+nr c), st u (lr c m a) i*lw c m a (lr c m a) i = 0 := congrFun z ⟨a, mem_range.1 l⟩
    let Y (j) := ∑ i ∈ range (nr c), ∑ k ∈ range (nr c), u i (j-1)*yy c m j i k*u k (j-1)
    change 0 ≤ BB c m u u
    rw [BB, SS, sum_comm]
    --> ⊢ 0 ≤ ∑ y ∈ range (nz c), ∑ x ∈ range (nr c), (dg c m x y * (u x y * u x y) + kr c x y * ((u x y - u (x - 1) y) * (u x y - u (x - 1) y)) + kz c x y * ((u x y - u x (y - 1)) * (u x y - u x (y - 1))))
    refine le_of_eq_of_le (by rw [sum_range_sub Y]; simp [Y, yy]) (sum_le_sum (f := fun j => Y (j+1)-Y j) fun j l => ?_)
    --> j : ℕ;  l : j ∈ range (nz c)
    --> ⊢ Y (j + 1) - Y j ≤ ∑ x ∈ range (nr c), (dg c m x j * (u x j * u x j) + kr c x j * ((u x j - u (x - 1) j) * (u x j - u (x - 1) j)) + kz c x j * ((u x j - u x (j - 1)) * (u x j - u x (j - 1))))
    rw [mem_range] at l
    --> l : j < nz c
    have F := h.F.2.2.2.2.2.2.1
    --> F : (∀ j < mz, ∀ c < nc, ∀ m < 3, nz c ≤ j ∨ psd (nr c + nr c) fun i k => en c m j i k + ∑ a ∈ range (rk c m), if j = lr c m a then lw c m a j i * lw c m a j k else 0) ∧ ∀ c < nc, nz c ≤ mz
    have P := (F.1 j (l.trans_le (F.2 c h.lt)) c h.lt m hm).resolve_left (by omega) (st u j)
    simp only [mul_add, add_mul, sum_add_distrib] at P
    have Z : ∑ i ∈ range (nr c+nr c), ∑ k ∈ range (nr c+nr c), st u j i*(∑ a ∈ range (rk c m), if j = lr c m a then lw c m a j i*lw c m a j k else 0)*st u j k = 0 := by
      simp only [mul_sum, sum_mul, sum_comm (s := range (nr c+nr c)) (t := range (rk c m))]
      --> ⊢ ∑ y ∈ range (rk c m), ∑ x ∈ range (nr c + nr c), ∑ x_1 ∈ range (nr c + nr c), (st u j x * if j = lr c m y then lw c m y j x * lw c m y j x_1 else 0) * st u j x_1 = 0
      refine sum_eq_zero fun a l => ?_
      --> a : ℕ;  l : a ∈ range (rk c m)
      --> ⊢ ∑ x ∈ range (nr c + nr c), ∑ x_1 ∈ range (nr c + nr c), (st u j x * if j = lr c m a then lw c m a j x * lw c m a j x_1 else 0) * st u j x_1 = 0
      split_ifs with e
      --> e : j = lr c m a
      --> ⊢ ∑ x ∈ range (nr c + nr c), ∑ x_1 ∈ range (nr c + nr c), st u j x * (lw c m a j x * lw c m a j x_1) * st u j x_1 = 0
      · have := z a l; rw [← e] at this
        --> this : ∑ i ∈ range (nr c + nr c), st u j i * lw c m a j i = 0
        simp only [← mul_assoc]; rw [sum_comm]; /-> ⊢ ∑ y ∈ range (nr c + nr c), ∑ x ∈ range (nr c + nr c), st u j x * lw c m a j x * lw c m a j y * st u j y = 0 -/ simp only [← sum_mul, this, zero_mul, sum_const_zero]
      --> e : ¬j = lr c m a
      --> ⊢ ∑ x ∈ range (nr c + nr c), ∑ x_1 ∈ range (nr c + nr c), st u j x * 0 * st u j x_1 = 0
      · simp
    rw [Z, add_zero] at P
    have S := shf (nr c) (fun i => kr c i j*u (i-1) j^2) (by simp [kr, Numerics.hm, kL, h.r0])
    --> S : (∑ i ∈ range (nr c), if i + 1 < nr c then kr c (i + 1) j * u (i + 1 - 1) j ^ 2 else 0) = ∑ i ∈ range (nr c), kr c i j * u (i - 1) j ^ 2
    rw [← sub_eq_zero] at S
    --> S : (∑ i ∈ range (nr c), if i + 1 < nr c then kr c (i + 1) j * u (i + 1 - 1) j ^ 2 else 0) - ∑ i ∈ range (nr c), kr c i j * u (i - 1) j ^ 2 = 0
    rw [← sub_nonneg]; refine P.trans_eq ?_
    --> ⊢ ∑ x ∈ range (nr c + nr c), ∑ x_1 ∈ range (nr c + nr c), st u j x * en c m j x x_1 * st u j x_1 = … - (Y (j + 1) - Y j)
    rw [← sub_eq_zero]; refine Eq.trans ?_ S
    --> ⊢ … - (… - (Y (j + 1) - Y j)) = (∑ i ∈ range (nr c), if i + 1 < nr c then kr c (i + 1) j * u (i + 1 - 1) j ^ 2 else 0) - ∑ i ∈ range (nr c), kr c i j * u (i - 1) j ^ 2
    rw [sum_range_add]; simp only [Y]
    --> ⊢ ∑ x ∈ range (nr c), … + ∑ x ∈ range (nr c), ∑ x_1 ∈ range (nr c + nr c), st u j (nr c + x) * en c m j (nr c + x) x_1 * st u j x_1 - (… - (∑ i ∈ range (nr c), ∑ k ∈ range (nr c), u i (j + 1 - 1) * yy c m (j + 1) i k * u k (j + 1 - 1) - ∑ i ∈ range (nr c), ∑ k ∈ range (nr c), u i (j - 1) * yy c m j i k * u k (j - 1))) = …
    iterate 5 first | rw [← sum_add_distrib] | rw [← sum_sub_distrib]
    --> ⊢ ∑ x ∈ range (nr c), (… + … - (… + … - (∑ k ∈ range (nr c), u x (j + 1 - 1) * yy c m (j + 1) x k * u k (j + 1 - 1) - ∑ k ∈ range (nr c), u x (j - 1) * yy c m j x k * u k (j - 1)))) = ∑ x ∈ range (nr c), ((if x + 1 < nr c then kr c (x + 1) j * u (x + 1 - 1) j ^ 2 else 0) - kr c x j * u (x - 1) j ^ 2)
    refine sum_congr rfl fun i a => ?_
    --> i : ℕ;  a : i ∈ range (nr c)  ⊢ (long)
    rw [mem_range] at a
    --> a : i < nr c  ⊢ (long)
    have b : i-1 < nr c := by omega
    simp +contextual only [sum_range_add, st, en, a, ← mem_range (n := nr c), if_true, mem_range.2 a, show ∀ k, nr c+k ∉ range (nr c) by simp, if_false, Nat.add_sub_cancel_left, Nat.add_sub_cancel, Nat.add_left_cancel_iff,
      mul_add, add_mul, mul_sub, sub_mul, mul_ite, ite_mul, mul_zero, zero_mul, sum_add_distrib, sum_sub_distrib, sum_ite_eq, mem_range.2 b, sum_const_zero]
    split_ifs <;> ring
  --> x : Fin (rk c m) → ℝ
  --> ⊢ ∑ a, ∑ b, x a * ((LinearMap.mk₂ ℝ (BB c m) ⋯ ⋯ ⋯ ⋯) (ph c m ↑a)) (ph c m ↑b) * x b + ∑ a, x a ^ 2 ≤ 0
  · have P := h.F.2.2.2.2.2.1 c h.lt m hm fun a => if l : a < rk c m then x ⟨a, l⟩ else 0
    --> P : 0 ≤ ∑ i ∈ range (rk c m), ∑ j ∈ range (rk c m), (if l : i < rk c m then x ⟨i, l⟩ else 0) * (fun a b => -∑ i ∈ range (nr c), ∑ j ∈ range (nz c), ap c m a i j * ph c m b i j - ↑(if a = b then 1 else 0)) i j * if l : j < rk c m then x ⟨j, l⟩ else 0
    simp only [sum_range (n := rk c m), Fin.is_lt, dite_true, Fin.eta, Fin.val_inj] at P
    --> P : 0 ≤ ∑ x_1, ∑ x_2, x x_1 * (-∑ i ∈ range (nr c), ∑ j ∈ range (nz c), ap c m (↑x_1) i j * ph c m (↑x_2) i j - ↑(if x_1 = x_2 then 1 else 0)) * x x_2
    simp only [LinearMap.mk₂_apply, Bap, SS]
    --> ⊢ ∑ x_1, ∑ x_2, (x x_1 * ∑ x ∈ range (nr c), ∑ x_3 ∈ range (nz c), ap c m (↑x_1) x x_3 * ph c m (↑x_2) x x_3) * x x_2 + ∑ a, x a ^ 2 ≤ 0
    simp [mul_sub, sub_mul, ← sq] at P; /-> P : ∑ x_1, x x_1 ^ 2 ≤ -∑ x_1, ∑ x_2, (x x_1 * …) * x x_2 -/ linarith
lemma msp (k : i < nr c) (l : j < nz c) : 0 < ms c i j := by
  have k := k.trans_le h.n1
  --> k : i < nt c
  exact mul_pos (by nlinarith [h.rp k.le, h.r i k]) (sub_pos.2 (h.z j l))
lemma ave (k : i < nr c) (l : j < nz c) (f) : CI (rr c i) (rr c (i+1)) (zz c j) (zz c (j+1)) f = ms c i j*av c f i j := (mul_div_cancel₀ _ (h.msp k l).ne').symm
lemma zle : zz c 0 ≤ zz c (nz c) := by linarith [h.f0, h.f2, h.f3]
lemma box {f : ℝ → ℝ → ℝ} {R} (l : max (rr c (nr c)) (max (-zz c 0) (zz c (nz c))) ≤ R) (H : ∀ r z, z ≤ zz c 0 ∨ zz c (nz c) ≤ z → 0 ≤ f r z) (K : ∀ r, rr c (nr c) ≤ r → 0 ≤ J (zz c 0) (zz c (nz c)) (f r)) (cf : C2 f) : SS c (fun i j => CK c i j f) ≤ CI 0 R (-R) R f := by
  simp only [max_le_iff] at l
  --> l : rr c (nr c) ≤ R ∧ -zz c 0 ≤ R ∧ zz c (nz c) ≤ R
  rw [SS, Cgr _ _ _ _ f, h.r0]; /-> ⊢ CI 0 (rr c (nr c)) (zz c 0) (zz c (nz c)) f ≤ CI 0 R (-R) R f -/ exact Cbox (h.rp h.n1) l.1 (by linarith [l.2.1]) l.2.2 H K cf
lemma plane {f g k t : ℝ → ℝ → ℝ} {R} (lR : max (rr c (nr c)) (max (-zz c 0) (zz c (nz c))) ≤ R) (cf : C2 f) (cg : C2 g) (ck : C2 k) (ct : C2 t) (dr : ∀ r z, HasDerivAt (f · z) (g r z) r) (dz : ∀ r z, HasDerivAt (f r) (k r z) z) :
    BB c 0 (av c f) (av c f)+SS c (fun i j => ang c i j*av c (fun r z => r*t r z) i j^2) ≤ CI 0 R (-R) R fun r z => cr c*(g r z^2+t r z^2)+cZ c z*k r z^2+(U0 c r z+qf c z)*f r z^2 := by
  have := h.cU; have := h.cq; have := h.cc; have c0 := h.k
  --> this✝¹ : Continuous fun p => U0 c p.1 p.2;  this✝ : Continuous (qf c);  this : Continuous (cZ c)
  --> c0 : 0 < cr c
  refine le_trans ?_ (h.box lR (fun r z a => ?_) (fun r a => ?_) (by fun_prop))
  rotate_left
  --> r z : ℝ;  a : z ≤ zz c 0 ∨ zz c (nz c) ≤ z
  --> ⊢ 0 ≤ cr c * (g r z ^ 2 + t r z ^ 2) + cZ c z * k r z ^ 2 + (U0 c r z + qf c z) * f r z ^ 2
  · have := (h.all z).2.2.2
    --> this : 0 < cZ c z
    have : 0 ≤ U0 c r z+qf c z := by linarith [h.out (r := r) (.inr a), h.g2, (h.ax le_rfl h.s (h.nout a)).2.2.2]
    positivity
  --> r : ℝ;  a : rr c (nr c) ≤ r  ⊢ 0 ≤ J (zz c 0) (zz c (nz c)) fun z => …
  · exact (h.barta (dz r) (by fun_prop)).trans (Jle h.zle _ _ fun z _ _ => by linear_combination f r z^2*h.ring a z+cr c*(sq_nonneg (g r z)+sq_nonneg (t r z)))
  --> ⊢ … ≤ SS c fun i j => CK c i j …
  have E {i j} (a : i < nr c) (b : j < nz c) : 0 ≤ Numerics.eta c i j ∧ 0 < er c i j ∧ 0 < ez c i j := by simpa only [if_pos a] using (h.cel (a.trans_le h.n1) b).2.2.2
  have G {i} (a : i < nr c) : 0 ≤ rr c i ∧ rr c i < rr c (i+1) := ⟨h.rp (a.le.trans h.n1), h.r i (a.trans_le h.n1)⟩
  have P {i j} (a : i < nr c) (b : j < nz c) : 0 ≤ kL c i j ∧ 0 < kR c i j ∧ 0 < kZ c i j := by
    obtain ⟨_, _, _⟩ := E a b; obtain ⟨p, q⟩ := G a
    --> left✝¹ : 0 ≤ eta c i j;  left✝ : 0 < er c i j;  right✝ : 0 < ez c i j;  p : 0 ≤ rr c i
    --> q : rr c i < rr c (i + 1)
    have := sub_pos.2 q; have := p.trans_lt q; have := sub_pos.2 (h.z j b); have := sub_pos.2 (pow_lt_pow_left₀ q p two_ne_zero)
    --> this✝² : 0 < rr c (i + 1) - rr c i;  this✝¹ : 0 < rr c (i + 1);  this✝ : 0 < zz c (j + 1) - zz c j
    --> this : 0 < rr c (i + 1) ^ 2 - rr c i ^ 2
    unfold kL kR kZ; /-> ⊢ 0 ≤ er c i j * (zz c (j + 1) - zz c j) * (3 * rr c i * (rr c i + rr c (i + 1)) / ((rr c (i + 1) - rr c i) * (rr c i + 2 * rr c (i + 1)))) ∧ 0 < er c i j * (zz c (j + 1) - zz c j) * (3 * rr c (i + 1) * (rr c i + rr c (i + 1)) / ((rr c (i + 1) - rr c i) * (2 * rr c i + rr c (i + 1)))) ∧ 0 < ez c i j * ((rr c (i + 1) ^ 2 - rr c i ^ 2) / 2) * (2 / (zz c (j + 1) - zz c j)) -/ refine ⟨?_, ?_, ?_⟩ <;> positivity
  have A := sum_le_sum fun j (b : j ∈ range (nz c)) => lnk (nr c) (kL c · j) (kR c · j) (av c f · j) (fun i => J (zz c j) (zz c (j+1)) (f (rr c i))/(zz c (j+1)-zz c j)) (fun i a => (P a (mem_range.1 b)).1) fun i a => (P a (mem_range.1 b)).2.1
  --> A : ∑ i ∈ range (nz c), ∑ i_1 ∈ range (nr c), hm (kR c (i_1 - 1) i) (kL c i_1 i) * ((av c f i_1 i - av c f (i_1 - 1) i) * (av c f i_1 i - av c f (i_1 - 1) i)) ≤ ∑ i ∈ range (nz c), ∑ i_1 ∈ range (nr c), (kL c i_1 i * (av c f i_1 i - J (zz c i) (zz c (i + 1)) (f (rr c i_1)) / (zz c (i + 1) - zz c i)) ^ 2 + kR c i_1 i * (J (zz c i) (zz c (i + 1)) (f (rr c (i_1 + 1))) / (zz c (i + 1) - zz c i) - av c f i_1 i) ^ 2)
  have B := sum_le_sum fun i (a : i ∈ range (nr c)) => lnk (nz c) (kZ c i) (kZ c i) (av c f i) (fun j => J (rr c i) (rr c (i+1)) (fun r => r*f r (zz c j))/((rr c (i+1)^2-rr c i^2)/2)) (fun j b => (P (mem_range.1 a) b).2.2.le) fun j b => (P (mem_range.1 a) b).2.2
  rw [sum_comm, sum_comm (s := range (nz c))] at A
  --> A : ∑ y ∈ range (nr c), ∑ x ∈ range (nz c), hm (kR c (y - 1) x) (kL c y x) * ((av c f y x - av c f (y - 1) x) * (av c f y x - av c f (y - 1) x)) ≤ ∑ y ∈ range (nr c), ∑ x ∈ range (nz c), (kL c y x * (av c f y x - J (zz c x) (zz c (x + 1)) (f (rr c y)) / (zz c (x + 1) - zz c x)) ^ 2 + kR c y x * (J (zz c x) (zz c (x + 1)) (f (rr c (y + 1))) / (zz c (x + 1) - zz c x) - av c f y x) ^ 2)
  change SS c _ ≤ SS c _ at A B
  --> A : (SS c fun i j => hm (kR c (i - 1) j) (kL c i j) * ((av c f i j - av c f (i - 1) j) * (av c f i j - av c f (i - 1) j))) ≤ SS c fun i j => kL c i j * (av c f i j - J (zz c j) (zz c (j + 1)) (f (rr c i)) / (zz c (j + 1) - zz c j)) ^ 2 + kR c i j * (J (zz c j) (zz c (j + 1)) (f (rr c (i + 1))) / (zz c (j + 1) - zz c j) - av c f i j) ^ 2
  --> B : (SS c fun i j => hm (kZ c i (j - 1)) (kZ c i j) * ((av c f i j - av c f i (j - 1)) * (av c f i j - av c f i (j - 1)))) ≤ SS c fun i j => kZ c i j * (av c f i j - (J (rr c i) (rr c (i + 1)) fun r => r * f r (zz c j)) / ((rr c (i + 1) ^ 2 - rr c i ^ 2) / 2)) ^ 2 + kZ c i j * ((J (rr c i) (rr c (i + 1)) fun r => r * f r (zz c (j + 1))) / ((rr c (i + 1) ^ 2 - rr c i ^ 2) / 2) - av c f i j) ^ 2
  rw [BB, SSa, SSa]
  --> ⊢ ((((SS c fun i j => dg c 0 i j * (av c f i j * av c f i j)) + SS c fun i j => kr c i j * ((av c f i j - av c f (i - 1) j) * (av c f i j - av c f (i - 1) j))) + SS c fun i j => kz c i j * ((av c f i j - av c f i (j - 1)) * (av c f i j - av c f i (j - 1)))) + …) ≤ …
  refine (add_le_add (add_le_add (add_le_add le_rfl A) B) le_rfl).trans ?_
  simp only [← SSa]; refine SSl fun i a j b => ?_
  --> i : ℕ;  a : i < nr c;  j : ℕ;  b : j < nz c  ⊢ (long)
  obtain ⟨e0, e1, e2⟩ := E a b; obtain ⟨p, q⟩ := G a
  --> e0 : 0 ≤ eta c i j;  e1 : 0 < er c i j;  e2 : 0 < ez c i j;  p : 0 ≤ rr c i
  --> q : rr c i < rr c (i + 1)  ⊢ (long)
  have z := h.z j b
  --> z : zz c j < zz c (j + 1)  ⊢ (long)
  obtain ⟨t1, t2, t3⟩ := twoD p q z cf cg ck dr dz (h.ave a b f)
  --> t1 : (CI (rr c i) (rr c (i + 1)) (zz c j) (zz c (j + 1)) fun r z => f r z ^ 2) ≤ ((rr c (i + 1) ^ 2 - rr c i ^ 2) / 2 * (zz c (j + 1) - zz c j) * av c f i j ^ 2 + (rr c (i + 1) - rr c i) ^ 2 / 6 * CI (rr c i) (rr c (i + 1)) (zz c j) (zz c (j + 1)) fun r z => g r z ^ 2) + (zz c (j + 1) - zz c j) ^ 2 / 6 * CI (rr c i) (rr c (i + 1)) (zz c j) (zz c (j + 1)) fun r z => k r z ^ 2
  --> t3 : (rr c (i + 1) ^ 2 - rr c i ^ 2) / 2 * (2 / (zz c (j + 1) - zz c j)) * ((av c f i j - (J (rr c i) (rr c (i + 1)) fun r => r * f r (zz c j)) / ((rr c (i + 1) ^ 2 - rr c i ^ 2) / 2)) ^ 2 + ((J (rr c i) (rr c (i + 1)) fun r => r * f r (zz c (j + 1))) / ((rr c (i + 1) ^ 2 - rr c i ^ 2) / 2) - av c f i j) ^ 2) ≤ CI (rr c i) (rr c (i + 1)) (zz c j) (zz c (j + 1)) fun r z => k r z ^ 2
  --> ⊢ (long)
  have t4 := h.harm a b cf (h.ave a b f)
  --> t4 : (ve c i j + eta c i j) * ms c i j * av c f i j ^ 2 ≤ CI (rr c i) (rr c (i + 1)) (zz c j) (zz c (j + 1)) fun r z => (U0 c r z + qf c z) * f r z ^ 2 + eta c i j * f r z ^ 2
  --> ⊢ (long)
  have t5 := Cle p q.le z.le (fun r z => cz c j*k r z^2) (fun r z => cZ c z*k r z^2) fun r z _ _ u v => by
    --> r z : ℝ;  x✝¹ : rr c i ≤ r;  x✝ : r ≤ rr c (i + 1);  u : zz c j ≤ z;  v : z ≤ zz c (j + 1)
    --> ⊢ cz c j * k r z ^ 2 ≤ cZ c z * k r z ^ 2
    obtain ⟨p, m, w⟩ := h.zcov u v
    --> p : ℕ;  m : p < ns c;  w : |z - zm c j p| ≤ zh c j p
    exact mul_le_mul_of_nonneg_right (h.ax b.le m (h.near b w)).2.2.1 (sq_nonneg _)
  --> t5 : (CI (rr c i) (rr c (i + 1)) (zz c j) (zz c (j + 1)) fun r z => cz c j * k r z ^ 2) ≤ CI (rr c i) (rr c (i + 1)) (zz c j) (zz c (j + 1)) fun r z => cZ c z * k r z ^ 2
  --> ⊢ (long)
  have t6 : 2*ms c i j/(rr c i^2+rr c (i+1)^2)*av c (fun r z => r*t r z) i j^2 ≤ CI (rr c i) (rr c (i+1)) (zz c j) (zz c (j+1)) fun r z => t r z^2 := by
    have s := Ccs p q.le z.le (fun r _ => r) t
    --> s : (CI (rr c i) (rr c (i + 1)) (zz c j) (zz c (j + 1)) fun r z => r * t r z) ^ 2 ≤ (CI (rr c i) (rr c (i + 1)) (zz c j) (zz c (j + 1)) fun r z => r ^ 2) * CI (rr c i) (rr c (i + 1)) (zz c j) (zz c (j + 1)) fun r z => t r z ^ 2
    rw [h.ave a b, show CI (rr c i) (rr c (i+1)) (zz c j) (zz c (j+1)) (fun r _ => r^2) = ms c i j*(rr c i^2+rr c (i+1)^2)/2 by simp only [CI, Jk]; rw [Jp 0 0 0 (zz c (j+1)-zz c j) (fun x => by ring), ms]; ring] at s
    --> s : (ms c i j * av c (fun r z => r * t r z) i j) ^ 2 ≤ ms c i j * (rr c i ^ 2 + rr c (i + 1) ^ 2) / 2 * …
    have := p.trans_lt q
    --> this : 0 < rr c (i + 1)
    rw [div_mul_eq_mul_div, div_le_iff₀ (by positivity)]; /-> ⊢ 2 * ms c i j * av c (fun r z => r * t r z) i j ^ 2 ≤ (CI (rr c i) (rr c (i + 1)) (zz c j) (zz c (j + 1)) fun r z => t r z ^ 2) * (rr c i ^ 2 + rr c (i + 1) ^ 2) -/ exact le_of_mul_le_mul_left (by linarith) (h.msp a b)
  unfold CK; cil at t4 t5 ⊢
  --> t4 : … ≤ (CI (rr c i) (rr c (i + 1)) (zz c j) (zz c (j + 1)) fun r z => (U0 c r z + qf c z) * f r z ^ 2) + eta c i j * CI (rr c i) (rr c (i + 1)) (zz c j) (zz c (j + 1)) fun r z => f r z ^ 2
  --> t5 : (cz c j * CI (rr c i) (rr c (i + 1)) (zz c j) (zz c (j + 1)) fun r z => k r z ^ 2) ≤ …  ⊢ (long)
  have t2 := mul_le_mul_of_nonneg_left t2 e1.le
  have t3 := mul_le_mul_of_nonneg_left t3 e2.le
  --> t3 : ez c i j * (… * …) ≤ ez c i j * …  ⊢ (long)
  simp only [dg, ang, kL, kR, kZ, er, ez, ms, Nat.cast_zero] at t2 t3 t4 t6 ⊢
  --> t6 : 2 * ((rr c (i + 1) ^ 2 - rr c i ^ 2) / 2 * (zz c (j + 1) - zz c j)) / (rr c i ^ 2 + rr c (i + 1) ^ 2) * av c (fun r z => r * t r z) i j ^ 2 ≤ …
  --> t4 : (ve c i j + eta c i j) * ((rr c (i + 1) ^ 2 - rr c i ^ 2) / 2 * (zz c (j + 1) - zz c j)) * av c f i j ^ 2 ≤ …
  --> t3 : (cz c j - eta c i j * (zz c (j + 1) - zz c j) ^ 2 / 6) * … ≤ (cz c j - eta c i j * (zz c (j + 1) - zz c j) ^ 2 / 6) * …
  --> ⊢ (long)
  linear_combination Numerics.eta c i j*t1+t2+t3+t4+t5+cr c*t6
end Ok
@[fun_prop] lemma SSc {c} {f : ℝ → ℕ → ℕ → ℝ} (h : ∀ i j, Continuous fun t => f t i j) : Continuous fun t => SS c (f t) := continuous_finset_sum _ fun i _ => continuous_finset_sum _ fun j _ => h i j
lemma JSS {c a b} {f : ℝ → ℕ → ℕ → ℝ} (h : ∀ i j, Continuous fun t => f t i j) : J a b (fun t => SS c (f t)) = SS c fun i j => J a b fun t => f t i j := by
  unfold SS; rw [Jsum fun i => continuous_finset_sum _ fun j _ => h i j]; sc; /-> x✝ : x✝¹ ∈ range (nr c)  ⊢ (J a b fun a => ∑ i ∈ range (nz c), f a x✝¹ i) = ∑ j ∈ range (nz c), (fun i j => J a b fun t => f t i j) x✝¹ j -/ rw [Jsum (h _)]
def mo : Fin 3 → ℕ := ![0,1,1]
lemma Ok.angl {c} (h : Ok c) {u v : ℝ → ℕ → ℕ → ℝ} (D : ∀ i j t, HasDerivAt (u · i j) (v t i j) t) (cv : ∀ i j, Continuous (v · i j)) (p : u π = u (-π)) :
    ∑ s, BB c (mo s) (fun i j => FC s (u · i j)) (fun i j => FC s (u · i j)) ≤ J (-π) π fun t => BB c 0 (u t) (u t)+SS c fun i j => ang c i j*v t i j^2 := by
  have cu (i j) : Continuous (u · i j) := continuous_iff_continuousAt.2 fun x => (D i j x).continuousAt
  have P (u) : 0 ≤ BB c 2 u u := by
    have : IsEmpty (Fin (rk c 2)) := by rw [(h.F.2.2.2.2.1 c h.lt).1]; /-> ⊢ IsEmpty (Fin 0) -/ infer_instance
    simpa using h.disc (m := 2) (by norm_num) u
  have P := Jpos ppi.le fun t _ _ => P fun i j => rem (u · i j) t
  --> P : 0 ≤ J (-π) π fun t => BB c 2 (fun i j => rem (fun x => u x i j) t) fun i j => rem (fun x => u x i j) t
  have r (i j k l t) : rem (u · i j) t-rem (u · k l) t = rem (fun t => u t i j-u t k l) t := by simp only [rem, FCs (cu i j) (cu k l), Fin.sum_univ_three]; ring
  simp only [BB, ← SSa, r, ← sq, Fin.sum_univ_three] at P ⊢
  --> P : 0 ≤ J (-π) π fun t => SS c fun i j => dg c 2 i j * rem (fun x => u x i j) t ^ 2 + kr c i j * rem (fun t => u t i j - u t (i - 1) j) t ^ 2 + kz c i j * rem (fun t => u t i j - u t i (j - 1)) t ^ 2
  --> ⊢ (long)
  rw [JSS fun i j => by fun_prop] at P ⊢
  --> P : 0 ≤ SS c fun i j => J (-π) π fun t => …  ⊢ (long)
  refine (le_add_of_nonneg_right P).trans ?_
  rw [← SSa]; refine SSl fun i a j b => ?_
  --> i : ℕ;  a : i < nr c;  j : ℕ;  b : j < nz c  ⊢ (long)
  jl
  simp (disch := fun_prop) only [rem2, FCs, Fin.sum_univ_three]
  have : 0 ≤ ang c i j := by have := h.msp a b; have := h.k; unfold ang; /-> this✝ : 0 < ms c i j;  this : 0 < cr c  ⊢ 0 ≤ cr c * (2 * ms c i j / (rr c i ^ 2 + rr c (i + 1) ^ 2)) -/ positivity
  have := mul_le_mul_of_nonneg_left (wirt (D i j) (cv i j) (by rw [p])) this
  --> this : ang c i j * (4 * J (-π) π fun t => u t i j ^ 2) ≤ ang c i j * ((J (-π) π fun t => v t i j ^ 2) + 4 * (FC 0 fun x => u x i j) ^ 2 + 3 * (FC 1 fun x => u x i j) ^ 2 + 3 * (FC 2 fun x => u x i j) ^ 2)
  --> ⊢ (long)
  dsimp [dg, mo]; push_cast; linear_combination this
end
noncomputable section
open MeasureTheory Numerics Finset Real
set_option maxHeartbeats 1000000
set_option maxRecDepth 10000
def rho (p : Space) := √(p 0^2+p 1^2)
def frm (c : ℕ) (p : Space) (u x y z : ℝ) := cr c*(x^2+y^2)+cZ c (p 2)*z^2+(U0 c (rho p) (p 2)+qf c (p 2))*u^2
def Av (c : ℕ) (s : Fin 3) (f : Space → ℝ) (i j : ℕ) := FC s fun t => av c (fun r z => f (cyl t r z)) i j
def ell (c : ℕ) (s : Fin 3) (a : ℕ) (f : Space → ℝ) := SS c fun i j => ap c (mo s) a i j*Av c s f i j
namespace Ok
variable {c : ℕ} (h : Ok c)
include h
lemma ellb (s a) {f : Space → ℝ} (cf : Continuous f) (sf : HasCompactSupport f) : ell c s a f^2 ≤ (SS c fun i j => ap c (mo s) a i j^2/ms c i j)*∫ x, f x^2 := by
  obtain ⟨R, l, e⟩ := cylI (f := fun x => f x^2) (by fun_prop) (sf.comp_left (g := (·^2)) (by simp)) (max (rr c (nr c)) (max (-zz c 0) (zz c (nz c))))
  --> R : ℝ;  l : max (rr c (nr c)) (max (-zz c 0) (zz c (nz c))) ≤ R
  --> e : ∫ (x : Space), f x ^ 2 = J (-π) π fun t => CI 0 R (-R) R fun r z => f (cyl t r z) ^ 2
  have B : SS c (fun i j => ms c i j*Av c s f i j^2) ≤ ∫ x, f x^2 := by
    rw [e]
    --> ⊢ (SS c fun i j => ms c i j * Av c s f i j ^ 2) ≤ J (-π) π fun t => CI 0 R (-R) R fun r z => f (cyl t r z) ^ 2
    refine le_trans ?_ (Jle ppi.le _ _ (fun t _ _ => h.box (f := fun r z => f (cyl t r z)^2) l (fun _ _ _ => sq_nonneg _) (fun _ _ => Jpos h.zle fun _ _ _ => sq_nonneg _) (by fun_prop)) (SSc fun i j => by unfold CK; /-> i j : ℕ  ⊢ Continuous fun t => CI (rr c i) (rr c (i + 1)) (zz c j) (zz c (j + 1)) fun r z => f (cyl t r z) ^ 2 -/ fun_prop))
    --> ⊢ … ≤ J (-π) π fun t => SS c fun i j => CK c i j fun r z => f (cyl t r z) ^ 2
    unfold CK; rw [JSS fun i j => by fun_prop]; refine SSl fun i a j b => ?_
    --> i : ℕ;  a : i < nr c;  j : ℕ;  b : j < nz c
    --> ⊢ ms c i j * Av c s f i j ^ 2 ≤ J (-π) π fun t => CI (rr c i) (rr c (i + 1)) (zz c j) (zz c (j + 1)) fun r z => f (cyl t r z) ^ 2
    have m := h.msp a b
    --> m : 0 < ms c i j
    have ca : Continuous fun t => av c (fun r z => f (cyl t r z)) i j := by unfold av; /-> ⊢ Continuous fun t => (CI (rr c i) (rr c (i + 1)) (zz c j) (zz c (j + 1)) fun r z => f (cyl t r z)) / ms c i j -/ fun_prop
    refine le_trans ?_ (Jle ppi.le (fun t => ms c i j*av c (fun r z => f (cyl t r z)) i j^2) _ (fun t _ _ => ?_) ((ca.pow 2).const_mul _))
    --> ⊢ ms c i j * Av c s f i j ^ 2 ≤ J (-π) π fun t => ms c i j * av c (fun r z => f (cyl t r z)) i j ^ 2
    · rw [Jmul]; gcongr
      --> ⊢ Av c s f i j ^ 2 ≤ J (-π) π fun t => av c (fun r z => f (cyl t r z)) i j ^ 2
      exact (single_le_sum (fun s _ => sq_nonneg (Av c s f i j)) (mem_univ s)).trans (sub_nonneg.1 ((Jpos ppi.le fun _ _ _ => sq_nonneg _).trans_eq (rem2 ca)))
    --> t : ℝ;  x✝¹ : -π ≤ t;  x✝ : t ≤ π  ⊢ ms c i j * av c (fun r z => f (cyl t r z)) i j ^ 2 ≤ …
    · have := Ccs (h.rp (a.le.trans h.n1)) (h.r i (a.trans_le h.n1)).le (h.z j b).le (fun _ _ => 1) (fun r z => f (cyl t r z))
      --> this : (CI (rr c i) (rr c (i + 1)) (zz c j) (zz c (j + 1)) fun r z => 1 * f (cyl t r z)) ^ 2 ≤ (CI (rr c i) (rr c (i + 1)) (zz c j) (zz c (j + 1)) fun r z => 1 ^ 2) * CI (rr c i) (rr c (i + 1)) (zz c j) (zz c (j + 1)) fun r z => f (cyl t r z) ^ 2
      simp only [one_mul, Ck] at this; rw [h.ave a b, ← ms] at this
      --> this : (ms c i j * av c (fun r z => f (cyl t r z)) i j) ^ 2 ≤ ms c i j * 1 ^ 2 * …
      exact le_of_mul_le_mul_left (by linarith) m
  refine dsc fun t => le_trans ?_ (add_le_add le_rfl B)
  --> t : ℝ  ⊢ 2 * t * ell c s a f ≤ (t ^ 2 * SS c …) + SS c fun i j => ms c i j * Av c s f i j ^ 2
  simp only [ell, ← SSm, ← SSa]; refine SSl fun i a' j b => ?_
  --> i : ℕ;  a' : i < nr c;  j : ℕ;  b : j < nz c
  --> ⊢ 2 * t * (ap c (mo s) a i j * Av c s f i j) ≤ t ^ 2 * (ap c (mo s) a i j ^ 2 / ms c i j) + ms c i j * Av c s f i j ^ 2
  have m := h.msp a' b
  --> m : 0 < ms c i j
  field_simp; /-> ⊢ 2 * t * ap c (mo s) a i j * Av c s f i j * ms c i j ≤ t ^ 2 * ap c (mo s) a i j ^ 2 + Av c s f i j ^ 2 * ms c i j ^ 2 -/ linarith [sq_nonneg (t*ap c (mo s) a i j-ms c i j*Av c s f i j)]
lemma one {f : Space → ℝ} (d : ContDiff ℝ (⊤:ℕ∞) f) (sf : HasCompactSupport f) :
    0 ≤ (∫ p, frm c p (f p) (fderiv ℝ f p (ek 0)) (fderiv ℝ f p (ek 1)) (fderiv ℝ f p (ek 2)))+∑ s, ∑ a : Fin (rk c (mo s)), ell c s a f^2 := by
  have := h.cU; have := h.cq; have := h.cc; have cf := d.continuous
  --> this✝¹ : Continuous fun p => U0 c p.1 p.2;  this✝ : Continuous (qf c);  this : Continuous (cZ c)
  --> cf : Continuous f
  obtain ⟨g, hg⟩ : ∃ g : Fin 3 → Space → ℝ, ∀ k p, fderiv ℝ f p (ek k) = g k p := ⟨_, fun _ _ => rfl⟩
  have cg (k) : Continuous (g k) := ((d.continuous_fderiv (by simp)).clm_apply continuous_const).congr (hg k)
  have ch {x y z : ℝ → ℝ} {a b e t} (p : HasDerivAt x a t) (q : HasDerivAt y b t) (r : HasDerivAt z e t) := (d.differentiable (by simp) _).hasFDerivAt.comp_hasDerivAt t (((p.smul_const (ek 0)).fun_add (q.smul_const (ek 1))).fun_add (r.smul_const (ek 2)))
  --> ch : ∀ {x y z : ℝ → ℝ} {a b e t : ℝ}, HasDerivAt x a t → HasDerivAt y b t → HasDerivAt z e t → HasDerivAt (f ∘ fun i => x i • ek 0 + y i • ek 1 + z i • ek 2) ((fderiv ℝ f (x t • ek 0 + y t • ek 1 + z t • ek 2)) (a • ek 0 + b • ek 1 + e • ek 2)) t
  simp only [map_add, map_smul, hg, smul_eq_mul] at ch ⊢
  --> ch : ∀ {x y z : ℝ → ℝ} {a b e t : ℝ}, HasDerivAt x a t → HasDerivAt y b t → HasDerivAt z e t → HasDerivAt … (a * g 0 … + b * g 1 (x t • ek 0 + y t • ek 1 + z t • ek 2) + e * g 2 (x t • ek 0 + y t • ek 1 + z t • ek 2)) t
  --> ⊢ 0 ≤ (∫ (p : Space), frm c p (f p) (g 0 p) (g 1 p) (g 2 p)) + ∑ s, ∑ a, ell c s (↑a) f ^ 2
  obtain ⟨R, l, e⟩ := cylI (f := fun p => frm c p (f p) (g 0 p) (g 1 p) (g 2 p)) (by unfold frm rho; fun_prop) (.intro sf fun p n => by simp [← hg, frm, image_eq_zero_of_notMem_tsupport n, fderiv_of_notMem_tsupport ℝ n]) (max (rr c (nr c)) (max (-zz c 0) (zz c (nz c))))
  --> R : ℝ;  l : max (rr c (nr c)) (max (-zz c 0) (zz c (nz c))) ≤ R
  --> e : ∫ (x : Space), frm c x (f x) (g 0 x) (g 1 x) (g 2 x) = J (-π) π fun t => CI 0 R (-R) R fun r z => frm c (cyl t r z) (f (cyl t r z)) (g 0 (cyl t r z)) (g 1 (cyl t r z)) (g 2 (cyl t r z))
  have A := h.angl (u := fun t => av c fun r z => f (cyl t r z)) (v := fun t => av c fun r z => r*(cos t*g 1 (cyl t r z)-sin t*g 0 (cyl t r z))) (fun i j t => by
    --> i j : ℕ;  t : ℝ
    --> ⊢ HasDerivAt (fun x => av c (fun r z => f (cyl x r z)) i j) (av c (fun r z => r * (cos t * g 1 (cyl t r z) - sin t * g 0 (cyl t r z))) i j) t
    unfold av CI
    --> ⊢ HasDerivAt (fun x => (J (rr c i) (rr c (i + 1)) fun r => r * J (zz c j) (zz c (j + 1)) ((fun r z => f (cyl x r z)) r)) / ms c i j) ((J (rr c i) (rr c (i + 1)) fun r => r * J (zz c j) (zz c (j + 1)) (… r)) / ms c i j) t
    refine (Jd _ _ (fun t r => r*J _ _ fun z => f (cyl t r z)) (fun t r => r*J _ _ fun z => r*(cos t*g 1 (cyl t r z)-sin t*g 0 (cyl t r z))) (fun t r => ?_) t).div_const _
    --> r : ℝ
    --> ⊢ HasDerivAt (fun x => r * J (zz c j) (zz c (j + 1)) fun z => f (cyl x r z)) (r * J (zz c j) (zz c (j + 1)) fun z => …) t
    refine (Jd _ _ (fun t z => f (cyl t r z)) (fun t z => r*(cos t*g 1 (cyl t r z)-sin t*g 0 (cyl t r z))) (fun t z => ?_) t).const_mul r
    --> z : ℝ
    --> ⊢ HasDerivAt (fun x => f (cyl x r z)) (r * (cos t * g 1 (cyl t r z) - sin t * g 0 (cyl t r z))) t
    exact (ch ((hasDerivAt_cos t).const_mul r) ((hasDerivAt_sin t).const_mul r) (hasDerivAt_const t z)).congr_deriv (by unfold cyl; ring)) (fun i j => by unfold av; fun_prop) (by simp [cyl])
  --> A : (∑ s, BB c (mo s) (fun i j => FC s fun x => av c (fun r z => f (cyl x r z)) i j) fun i j => FC s fun x => av c (fun r z => f (cyl x r z)) i j) ≤ J (-π) π fun t => BB c 0 (av c fun r z => f (cyl t r z)) (av c fun r z => f (cyl t r z)) + SS c fun i j => ang c i j * av c (fun r z => r * (cos t * g 1 (cyl t r z) - sin t * g 0 (cyl t r z))) i j ^ 2
  have B := sum_nonneg fun s (_ : s ∈ univ) => h.disc (m := mo s) (by fin_cases s <;> decide) (Av c s f)
  --> B : 0 ≤ ∑ i, (BB c (mo i) (Av c i f) (Av c i f) + ∑ a, (SS c fun i_1 j => ap c (mo i) (↑a) i_1 j * Av c i f i_1 j) ^ 2)
  rw [sum_add_distrib] at B
  --> B : 0 ≤ ∑ x, BB c (mo x) (Av c x f) (Av c x f) + ∑ x, ∑ a, (SS c fun i j => ap c (mo x) (↑a) i j * Av c x f i j) ^ 2
  refine B.trans (add_le_add (A.trans ?_) le_rfl)
  --> ⊢ (J (-π) π fun t => BB c 0 (av c fun r z => f (cyl t r z)) (av c fun r z => f (cyl t r z)) + SS c fun i j => ang c i j * av c (fun r z => r * (cos t * g 1 (cyl t r z) - sin t * g 0 (cyl t r z))) i j ^ 2) ≤ ∫ (p : Space), …
  rw [e]
  --> ⊢ … ≤ J (-π) π fun t => CI 0 R (-R) R fun r z => frm c (cyl t r z) (f (cyl t r z)) (g 0 (cyl t r z)) (g 1 (cyl t r z)) (g 2 (cyl t r z))
  refine Jle ppi.le _ _ (fun t _ _ => ?_) (by unfold BB av; exact (SSc fun i j => by fun_prop).add (SSc fun i j => by fun_prop)) (by unfold frm rho; /-> ⊢ Continuous fun t => CI 0 R (-R) R fun r z => cr c * (g 0 (cyl t r z) ^ 2 + g 1 (cyl t r z) ^ 2) + cZ c ((cyl t r z).ofLp 2) * g 2 (cyl t r z) ^ 2 + (U0 c (√((cyl t r z).ofLp 0 ^ 2 + (cyl t r z).ofLp 1 ^ 2)) ((cyl t r z).ofLp 2) + qf c ((cyl t r z).ofLp 2)) * f (cyl t r z) ^ 2 -/ fun_prop)
  --> t : ℝ;  x✝¹ : -π ≤ t;  x✝ : t ≤ π
  --> ⊢ (BB c 0 (av c fun r z => f (cyl t r z)) (av c fun r z => f (cyl t r z)) + SS c fun i j => ang c i j * av c (fun r z => r * (cos t * g 1 (cyl t r z) - sin t * g 0 (cyl t r z))) i j ^ 2) ≤ CI 0 R (-R) R fun r z => frm c (cyl t r z) (f (cyl t r z)) (g 0 (cyl t r z)) (g 1 (cyl t r z)) (g 2 (cyl t r z))
  refine (h.plane (f := fun r z => f (cyl t r z)) (g := fun r z => cos t*g 0 (cyl t r z)+sin t*g 1 (cyl t r z)) (k := fun r z => g 2 (cyl t r z)) l (by fun_prop) (by fun_prop) (by fun_prop) (by fun_prop)
    (fun r z => (ch (hasDerivAt_mul_const (cos t)) (hasDerivAt_mul_const (sin t)) (hasDerivAt_const r z)).congr_deriv (by unfold cyl; /-> r z : ℝ  ⊢ cos t * g 0 ((r * cos t) • ek 0 + (r * sin t) • ek 1 + z • ek 2) + sin t * g 1 ((r * cos t) • ek 0 + (r * sin t) • ek 1 + z • ek 2) + 0 * g 2 ((r * cos t) • ek 0 + (r * sin t) • ek 1 + z • ek 2) = cos t * g 0 ((r * cos t) • ek 0 + (r * sin t) • ek 1 + z • ek 2) + sin t * g 1 ((r * cos t) • ek 0 + (r * sin t) • ek 1 + z • ek 2) -/ ring))
    (fun r z => (ch (hasDerivAt_const z (r*cos t)) (hasDerivAt_const z (r*sin t)) (hasDerivAt_id' z)).congr_deriv (by unfold cyl; ring))).trans_eq (congrArg _ (funext₂ fun r z => ?_))
  --> r z : ℝ
  --> ⊢ cr c * ((cos t * g 0 (cyl t r z) + sin t * g 1 (cyl t r z)) ^ 2 + … ^ 2) + cZ c z * g 2 (cyl t r z) ^ 2 + (U0 c r z + qf c z) * f (cyl t r z) ^ 2 = …
  rw [frm, rho, cylr, cylz, show U0 c √(r^2) z = U0 c r z by simp only [U0, WW, ww, ccl, sq_sqrt (sq_nonneg r)]]
  --> ⊢ … = cr c * (g 0 (cyl t r z) ^ 2 + g 1 (cyl t r z) ^ 2) + cZ c z * g 2 (cyl t r z) ^ 2 + (U0 c r z + qf c z) * f (cyl t r z) ^ 2
  linear_combination cr c*(g 0 (cyl t r z)^2+g 1 (cyl t r z)^2)*cos_sq_add_sin_sq t
lemma many {ψ} (S : St ψ) : ∃ a, -2*(tr c 0+2*tr c 1) ≤ a ∧ HI (fun x => ∑ i, frm c (x i) (ψ x) (Dv ψ i 0 x) (Dv ψ i 1 x) (Dv ψ i 2 x)) a := by
  have := h.cU; have := h.cq; have := h.cc
  --> this✝¹ : Continuous fun p => U0 c p.1 p.2;  this✝ : Continuous (qf c);  this : Continuous (cZ c)
  have I (i) : ∃ a, HI (fun x => frm c (x i) (ψ x) (Dv ψ i 0 x) (Dv ψ i 1 x) (Dv ψ i 2 x)) a :=
    ⟨_, ((((S.i3 i 0).hi.add (S.i3 i 1).hi).mul _).add (S.i2 (g := fun x => cZ c (x i 2)) (by fun_prop) i 2).hi).add (S.i1 (g := fun x => U0 c (rho (x i)) (x i 2)+qf c (x i 2)) (by unfold rho; fun_prop)).hi⟩
  choose e I using I
  --> e : Fin 12 → ℝ
  --> I : ∀ (i : Fin 12), HI (fun x => frm c (x i) (ψ x) (Dv ψ i 0 x) (Dv ψ i 1 x) (Dv ψ i 2 x)) (e i)
  refine ⟨_, ?_, HI.su I⟩
  --> ⊢ -2 * (tr c 0 + 2 * tr c 1) ≤ ∑ i, e i
  choose φ sm m N E using fun s a => riesz (ell c s a) (N := SS c fun i j => ap c (mo s) a i j^2/ms c i j) (sum_nonneg fun i a => sum_nonneg fun j b => div_nonneg (sq_nonneg _) (h.msp (mem_range.1 a) (mem_range.1 b)).le)
    (fun f g _ _ => by simp (disch := fun_prop) only [ell, Av, FC, av, Cadd, add_div, mul_add, Jadd, SSa])
    (fun k f => by simp only [ell, Av, FC, av, Cmul, mul_div_assoc, mul_left_comm _ k, Jmul, SSm]) fun f => h.ellb s a
  --> φ : Fin 3 → ℕ → Space → ℝ;  sm : ∀ (s : Fin 3) (a : ℕ), StronglyMeasurable (φ s a)
  --> m : ∀ (s : Fin 3) (a : ℕ), MemLp (φ s a) 2 volume
  --> N : ∀ (s : Fin 3) (a : ℕ), ∫ (x : Space), φ s a x ^ 2 ≤ SS c fun i j => ap c (mo s) a i j ^ 2 / ms c i j
  --> E : ∀ (s : Fin 3) (a : ℕ) (f : Space → ℝ), Continuous f → HasCompactSupport f → ell c s a f = ∫ (x : Space), φ s a x * f x
  choose n ln hn using fun s a => S.pauli (sm s a) (m s a)
  --> n : Fin 3 → ℕ → Fin 12 → ℝ;  ln : ∀ (s : Fin 3) (a : ℕ), ∑ i, n s a i ≤ 2 * ∫ (z : Space), φ s a z ^ 2
  --> hn : ∀ (s : Fin 3) (a : ℕ) (i : Fin 12), HI (fun y => (∫ (z : Space), φ s a z * ψ (ins i z y)) ^ 2) (n s a i)
  have P := sum_nonneg fun i (_ : i ∈ univ) => (((I i).sl i).add (HI.su fun s => HI.su fun a : Fin (rk c (mo s)) => hn s a i)).pos fun y => by
    --> i : Fin 12;  x✝ : i ∈ univ;  y : Fin 11 → Space
    --> ⊢ 0 ≤ (∫ (z : Space), frm c (ins i z y i) (ψ (ins i z y)) (Dv ψ i 0 (ins i z y)) (Dv ψ i 1 (ins i z y)) (Dv ψ i 2 (ins i z y))) + ∑ i_1, ∑ i_2, (∫ (z : Space), φ i_1 (↑i_2) z * ψ (ins i z y)) ^ 2
    have d : ContDiff ℝ (⊤:ℕ∞) fun z => ψ (ins i z y) := S.d.comp (insd i y)
    have D (p k) : fderiv ℝ (fun z => ψ (ins i z y)) p (ek k) = Dv ψ i k (ins i p y) := (lnd d p _).unique ((lnd S.d _ _).congr_of_eventuallyEq (.of_forall fun s => by
      --> p : Space;  k : Fin 3;  s : ℝ
      --> ⊢ (fun s => ψ (ins i (p + s • ek k) y)) s = (fun s => ψ (ins i p y + s • ev i k)) s
      dsimp only; congr 1; funext j; /-> j : Fin 12  ⊢ ins i (p + s • ek k) y j = (ins i p y + s • ev i k) j -/ refine Fin.succAboveCases i ?_ (fun j => ?_) j <;> simp [ins, ev]))
    have := h.one d (S.sl i y)
    --> this : 0 ≤ (∫ (p : Space), frm c p (ψ (ins i p y)) ((fderiv ℝ (fun z => ψ (ins i z y)) p) (ek 0)) ((fderiv ℝ (fun z => ψ (ins i z y)) p) (ek 1)) ((fderiv ℝ (fun z => ψ (ins i z y)) p) (ek 2))) + ∑ s, ∑ a, (ell c s ↑a fun z => ψ (ins i z y)) ^ 2
    simp only [D, E _ _ _ d.continuous (S.sl i y)] at this
    --> this : 0 ≤ (∫ (p : Space), frm c p (ψ (ins i p y)) (Dv ψ i 0 (ins i p y)) (Dv ψ i 1 (ins i p y)) (Dv ψ i 2 (ins i p y))) + ∑ x, ∑ x_1, (∫ (x_2 : Space), φ x (↑x_1) x_2 * ψ (ins i x_2 y)) ^ 2
    simpa only [show ∀ z, ins i z y i = z by simp [ins]] using this
  --> P : 0 ≤ ∑ i, (e i + ∑ i_1, ∑ i_2, n i_1 (↑i_2) i)
  have Q (s) : ∑ i, ∑ a : Fin (rk c (mo s)), n s a i ≤ 2*tr c (mo s) := by
    rw [sum_comm, tr, sum_range, mul_sum]; /-> ⊢ ∑ y, ∑ x, n s (↑y) x ≤ ∑ i, 2 * ∑ i_1 ∈ range (nr c), ∑ j ∈ range (nz c), ap c (mo s) (↑i) i_1 j ^ 2 / ms c i_1 j -/ exact sum_le_sum fun a _ => (ln s a).trans (mul_le_mul_of_nonneg_left (N s a) zero_le_two)
  simp only [Fin.sum_univ_three, sum_add_distrib] at P
  --> P : 0 ≤ ∑ x, e x + (∑ x, ∑ i, n 0 (↑i) x + ∑ x, ∑ i, n 1 (↑i) x + ∑ x, ∑ i, n 2 (↑i) x)
  have a : _ ≤ 2*tr c 0 := Q 0; have b : _ ≤ 2*tr c 1 := Q 1; have d : _ ≤ 2*tr c 1 := Q 2
  --> a : ∑ i, ∑ a, n 0 (↑a) i ≤ 2 * tr c 0;  b : ∑ i, ∑ a, n 1 (↑a) i ≤ 2 * tr c 1
  --> d : ∑ i, ∑ a, n 2 (↑a) i ≤ 2 * tr c 1
  linarith
end Ok
def PP (g s : ℕ) : Fin 3 → ℝ → ℝ := fun k z => ![sa g s*z, sa g s*z, mp g s z] k
def Tg (g : ℕ) := Trn (PP g 0) (fun k z => ![sa g 0, sa g 0, bb g 0 z] k) (fun k z => ![0, 0, bb2 g 0 z] k)
lemma thn (g s) (p : Space) (z) : ‖th (PP g s) p-zp z‖^2 = sa g s^2*rho p^2+(mp g s (p 2)-z)^2 := by rw [nsq, rho, sq_sqrt (by positivity)]; simp [th, PP, zp]; /-> ⊢ (sa g s * p.ofLp 0) ^ 2 + (sa g s * p.ofLp 1) ^ 2 = sa g s ^ 2 * (p.ofLp 0 ^ 2 + p.ofLp 1 ^ 2) -/ ring
lemma pn (p : Space) (z) : ‖p-zp z‖^2 = rho p^2+(p 2-z)^2 := by rw [nsq, rho, sq_sqrt (by positivity)]; /-> ⊢ (p - zp z).ofLp 0 ^ 2 + (p - zp z).ofLp 1 ^ 2 + (p - zp z).ofLp 2 ^ 2 = p.ofLp 0 ^ 2 + p.ofLp 1 ^ 2 + (p.ofLp 2 - z) ^ 2 -/ simp [zp]
lemma jen {a b u v r s : ℝ} (a0 : 0 < a) (b0 : 0 < b) (u0 : 0 ≤ u) (v0 : 0 ≤ v) (r0 : 0 < r) (s0 : 0 ≤ s) (e : r^2 = u+v) (f : s^2 = a^2*u+b^2*v) : 1/s ≤ (u/a+v/b)/r^3 := by
  rcases s0.eq_or_lt with rfl|s0
  --> s0 : 0 ≤ 0;  f : 0 ^ 2 = a ^ 2 * u + b ^ 2 * v  ⊢ 1 / 0 ≤ (u / a + v / b) / r ^ 3
  · rw [div_zero]; /-> ⊢ 0 ≤ (u / a + v / b) / r ^ 3 -/ positivity
  --> s0 : 0 < s
  have z : 0 ≤ u*v*(a-b)^2 := by positivity
  have x : a*u+b*v ≤ r*s := le_of_sq_le_sq (by rw [mul_pow, e, f]; linarith) (by positivity)
  have y : (r^2)^2 ≤ (u/a+v/b)*(a*u+b*v) := by rw [e]; field_simp; /-> ⊢ (u + v) ^ 2 * a * b ≤ (u * b + v * a) * (u * a + v * b) -/ linarith
  rw [div_le_div_iff₀ s0 (by positivity)]; /-> ⊢ 1 * r ^ 3 ≤ (u / a + v / b) * s -/ exact le_of_mul_le_mul_left (by linear_combination y+(u/a+v/b)*x) r0
namespace Ok
variable {c : ℕ} (h : Ok c)
include h
lemma ext' {ψ} (S : St ψ) : ∃ φ, Tg (geo c) ψ φ := S.trn (b' := ![fun _ => 0, fun _ => 0, bb1 (geo c) 0]) fun k => by fin_cases k; /-> ⊢ Dif (PP (geo c) 0 ((fun i => i) ⟨0, ⋯⟩)) (fun z => ![sa (geo c) 0, sa (geo c) 0, bb (geo c) 0 z] ((fun i => i) ⟨0, ⋯⟩)) (![fun x => 0, fun x => 0, bb1 (geo c) 0] ((fun i => i) ⟨0, ⋯⟩)) fun z => ![0, 0, bb2 (geo c) 0 z] ((fun i => i) ⟨0, ⋯⟩) -/ exacts [Dlin h.a0, Dlin h.a0, h.dif]
lemma inj {s} (a : 0 < sa (geo c) s) (b : ∀ z, 0 < bb (geo c) s z) : Function.Injective (th (PP (geo c) s)) := fun p q e => by
  --> ⊢ p = q
  ext k; have := congrArg (fun p : Space => p k) e
  --> k : Fin 3;  this : (th (PP (geo c) s) p).ofLp k = (th (PP (geo c) s) q).ofLp k  ⊢ p.ofLp k = q.ofLp k
  fin_cases k; /-> this : (th (PP (geo c) s) p).ofLp ((fun i => i) ⟨0, ⋯⟩) = (th (PP (geo c) s) q).ofLp ((fun i => i) ⟨0, ⋯⟩)  ⊢ p.ofLp ((fun i => i) ⟨0, ⋯⟩) = q.ofLp ((fun i => i) ⟨0, ⋯⟩) -/ exacts [mul_left_cancel₀ a.ne' this, mul_left_cancel₀ a.ne' this, (strictMono_of_hasDerivAt_pos (h.md _ _) b).injective this]
lemma sec (x y : ℝ) : ∃ a b, 0 < a ∧ 0 < b ∧ Lam (geo c)/a+1/b ≤ 1+Lam (geo c) ∧ mp (geo c) 0 x-mp (geo c) 0 y = a*(x-y) ∧ mp (geo c) 1 x-mp (geo c) 1 y = b*(x-y) := by
  by_cases e : x = y
  --> e : x = y
  · exact ⟨1, 1, by simp [e, add_comm]⟩
  --> e : ¬x = y
  have M {f g : ℝ → ℝ} (d : ∀ z, HasDerivAt f (g z) z) : ∃ z, f x-f y = g z*(x-y) := by
    rcases Ne.lt_or_gt e with l|l <;> obtain ⟨z, _, k⟩ := exists_hasDerivAt_eq_slope f g l (fun z _ => (d z).continuousAt.continuousWithinAt) (fun z _ => d z) <;> rw [eq_div_iff (sub_pos.2 l).ne'] at k <;> exact ⟨z, by linarith⟩
  obtain ⟨u, hu⟩ := M (h.md (geo c) 0); obtain ⟨v, hv⟩ := M (h.md (geo c) 1)
  --> u : ℝ;  hu : mp (geo c) 0 x - mp (geo c) 0 y = bb (geo c) 0 u * (x - y);  v : ℝ
  --> hv : mp (geo c) 1 x - mp (geo c) 1 y = bb (geo c) 1 v * (x - y)
  have a0 := h.bp u; have b0 := (h.all v).2.1
  --> a0 : 0 < bb (geo c) 0 u;  b0 : 0 < bb (geo c) 1 v
  generalize bb (geo c) 0 u = a, bb (geo c) 1 v = b at *
  --> a b : ℝ;  hu : mp (geo c) 0 x - mp (geo c) 0 y = a * (x - y)
  --> hv : mp (geo c) 1 x - mp (geo c) 1 y = b * (x - y);  a0 : 0 < a;  b0 : 0 < b
  refine ⟨a, b, a0, b0, ?_, hu, hv⟩
  --> ⊢ Lam (geo c) / a + 1 / b ≤ 1 + Lam (geo c)
  obtain ⟨z, hz⟩ := M fun z => (((h.md (geo c) 0 z).div_const (a^2)).const_mul (Lam (geo c))).fun_add ((h.md (geo c) 1 z).div_const (b^2))
  --> z : ℝ
  --> hz : Lam (geo c) * (mp (geo c) 0 x / a ^ 2) + mp (geo c) 1 x / b ^ 2 - (Lam (geo c) * (mp (geo c) 0 y / a ^ 2) + mp (geo c) 1 y / b ^ 2) = (Lam (geo c) * (bb (geo c) 0 z / a ^ 2) + bb (geo c) 1 z / b ^ 2) * (x - y)
  have k : Lam (geo c)*((bb (geo c) 0 z-a)/a^2)+(bb (geo c) 1 z-b)/b^2 = 0 := mul_right_cancel₀ (sub_ne_zero.2 e) (by linear_combination -hz+Lam (geo c)/a^2*hu+1/b^2*hv)
  have T {a x : ℝ} (p : 0 < a) (q : 0 < x) : 1/a ≤ 1/x+(x-a)/a^2 := by field_simp; /-> ⊢ a * x ≤ a ^ 2 + x * (x - a) -/ linarith [sq_nonneg (x-a)]
  have L := h.L
  --> L : 0 ≤ Lam (geo c)
  linear_combination Lam (geo c)*T a0 (h.bp z)+T b0 (h.all z).2.1+k+(h.all z).2.2.1
lemma vee (x : Cf) : Lam (geo c)*Vee (Th (PP (geo c) 0) x)+Vee (Th (PP (geo c) 1) x) ≤ (1+Lam (geo c))*Vee x := by
  simp only [Vee, mul_sum, ← sum_add_distrib, Th]; refine sum_le_sum fun i _ => sum_le_sum fun j _ => ?_
  --> i : Fin 12;  x✝¹ : i ∈ univ;  j : Fin 12;  x✝ : j ∈ univ
  --> ⊢ Lam (geo c) * (2⁻¹ * (1 / ‖th (PP (geo c) 0) (x i) - th (PP (geo c) 0) (x j)‖)) + 2⁻¹ * (1 / ‖th (PP (geo c) 1) (x i) - th (PP (geo c) 1) (x j)‖) ≤ (1 + Lam (geo c)) * (2⁻¹ * (1 / ‖x i - x j‖))
  generalize x i = p, x j = q
  --> p q : Space
  --> ⊢ Lam (geo c) * (2⁻¹ * (1 / ‖th (PP (geo c) 0) p - th (PP (geo c) 0) q‖)) + 2⁻¹ * (1 / ‖th (PP (geo c) 1) p - th (PP (geo c) 1) q‖) ≤ (1 + Lam (geo c)) * (2⁻¹ * (1 / ‖p - q‖))
  by_cases e : p = q
  --> e : p = q
  · simp [e]
  --> e : ¬p = q
  have r := norm_sub_pos_iff.2 e
  --> r : 0 < ‖p - q‖
  obtain ⟨a, b, a0, b0, l, ha, hb⟩ := h.sec (p 2) (q 2)
  --> a b : ℝ;  a0 : 0 < a;  b0 : 0 < b;  l : Lam (geo c) / a + 1 / b ≤ 1 + Lam (geo c)
  --> ha : mp (geo c) 0 (p.ofLp 2) - mp (geo c) 0 (q.ofLp 2) = a * (p.ofLp 2 - q.ofLp 2)
  --> hb : mp (geo c) 1 (p.ofLp 2) - mp (geo c) 1 (q.ofLp 2) = b * (p.ofLp 2 - q.ofLp 2)
  have K (s) {a} (s0 : 0 < sa (geo c) s) (a0 : 0 < a) (e : mp (geo c) s (p 2)-mp (geo c) s (q 2) = a*(p 2-q 2)) := jen (u := (p 0-q 0)^2+(p 1-q 1)^2) s0 a0 (by positivity) (sq_nonneg (p 2-q 2)) r (norm_nonneg (th (PP (geo c) s) p-th (PP (geo c) s) q)) (nsq _) (by rw [nsq]; simp [th, PP, e]; ring)
  --> K : ∀ (s : ℕ) {a : ℝ}, 0 < sa (geo c) s → 0 < a → mp (geo c) s (p.ofLp 2) - mp (geo c) s (q.ofLp 2) = a * (p.ofLp 2 - q.ofLp 2) → 1 / ‖th (PP (geo c) s) p - th (PP (geo c) s) q‖ ≤ (((p.ofLp 0 - q.ofLp 0) ^ 2 + (p.ofLp 1 - q.ofLp 1) ^ 2) / sa (geo c) s + (p.ofLp 2 - q.ofLp 2) ^ 2 / a) / ‖p - q‖ ^ 3
  have L := h.L
  --> L : 0 ≤ Lam (geo c)
  rw [show 1/‖p-q‖ = ((p 0-q 0)^2+(p 1-q 1)^2+(p 2-q 2)^2)/‖p-q‖^3 by field_simp; /-> ⊢ ‖p - q‖ ^ 2 = (p.ofLp 0 - q.ofLp 0) ^ 2 + (p.ofLp 1 - q.ofLp 1) ^ 2 + (p.ofLp 2 - q.ofLp 2) ^ 2 -/ exact nsq _]
  --> ⊢ … ≤ (1 + Lam (geo c)) * (2⁻¹ * (((p.ofLp 0 - q.ofLp 0) ^ 2 + (p.ofLp 1 - q.ofLp 1) ^ 2 + (p.ofLp 2 - q.ofLp 2) ^ 2) / ‖p - q‖ ^ 3))
  linear_combination (Lam (geo c)*K 0 h.a0 a0 ha+K 1 h.a1 b0 hb+((p 0-q 0)^2+(p 1-q 1)^2)/‖p-q‖^3*h.aa+(p 2-q 2)^2/‖p-q‖^3*l)/2
lemma pw : ∀ᵐ x : Cf, ∑ i, U0 c (rho (x i)) (x i 2)+12*mu c-tt c*se c ≤ tt c*((1+Lam (geo c))*(Wc 1 x+∑ i, (8*(1/‖x i-zp 0‖-rg (ro c) (x i-zp 0))+4*(1/‖x i-zp 1‖-rg (ro c) (x i-zp 1))))-Lam (geo c)*Wc (sd (geo c)) (Th (PP (geo c) 0) x)) := by
  have A (p) : ∀ᵐ x : Cf, ∀ i, th (PP (geo c) 0) (x i) ≠ p := ae_all_iff.2 fun i => (aez i (Function.invFun (th (PP (geo c) 0)) p)).mono fun x n e => n (by rw [← e, Function.leftInverse_invFun (h.inj h.a0 h.bp)])
  filter_upwards [aei, ae_all_iff.2 fun n : ℕ => A (zp (n*sd (geo c)))] with x I N
  --> x : Cf;  I : Function.Injective x
  --> N : ∀ (i : ℕ) (i_1 : Fin 12), th (PP (geo c) 0) (x i_1) ≠ zp (↑i * sd (geo c))
  choose n _ hn using fun i => exists_mem_eq_sup' (s := range 1000) ⟨0, by simp⟩ fun n => ww c n (rho (x i)) (x i 2)
  --> n : Fin 12 → ℕ;  h✝ : ∀ (i : Fin 12), n i ∈ range 1000
  --> hn : ∀ (i : Fin 12), ((range 1000).sup' ⋯ fun n => ww c n (rho (x i)) ((x i).ofLp 2)) = ww c (n i) (rho (x i)) ((x i).ofLp 2)
  have O := onsager (range nq) (qq c) (qv c) (fun k => zp (qc c k)) (fun k l => (h.q k (mem_range.1 l)).2) (Th (PP (geo c) 1) x) ((h.inj h.a1 fun z => (h.all z).2.1).comp I) (fun i => sv (n i)) fun i => svp _
  --> O : ∑ i, (∑ k ∈ range nq, qq c k * kk (sv (n i) + qv c k) (‖Th (PP (geo c) 1) x i - zp (qc c k)‖ ^ 2) - kk (2 * sv (n i)) 0 / 2) - (∑ k ∈ range nq, ∑ l ∈ range nq, qq c k * qq c l * kk (qv c k + qv c l) (‖zp (qc c k) - zp (qc c l)‖ ^ 2)) / 2 ≤ Vee (Th (PP (geo c) 1) x)
  have O : ∑ i, WW c (rho (x i)) (x i 2)-se c ≤ Vee (Th (PP (geo c) 1) x) := by
    simp only [WW, hn]; /-> ⊢ ∑ i, ww c (n i) (rho (x i)) ((x i).ofLp 2) - se c ≤ Vee (Th (PP (geo c) 1) x) -/ simpa only [Th, thn, ww, se, show ∀ a b, ‖zp a-zp b‖^2 = (a-b)^2 by intros; rw [nsq]; simp [zp]] using O
  have L := h.L; have t := h.t
  --> L : 0 ≤ Lam (geo c);  t : 0 < tt c
  have C (n : ℕ) : ∑ i, ccl c n (rho (x i)) (x i 2) ≤ ∑ i, (Lam (geo c)*(1/‖Th (PP (geo c) 0) x i-zp (n*sd (geo c))‖)-(1+Lam (geo c))*rg (ro c) (x i-zp n)) := sum_le_sum fun i _ => by
    --> h✝ : ∀ (i : Fin 12), n✝ i ∈ range 1000
    --> hn : ∀ (i : Fin 12), … = ww c (n✝ i) (rho (x i)) ((x i).ofLp 2)
    --> O✝ : ∑ i, (∑ k ∈ range nq, qq c k * kk (sv (n✝ i) + qv c k) … - kk (2 * sv (n✝ i)) 0 / 2) - … ≤ Vee (Th (PP (geo c) 1) x)
    --> n : ℕ;  i : Fin 12;  x✝ : i ∈ univ
    --> ⊢ ccl c n (rho (x i)) ((x i).ofLp 2) ≤ Lam (geo c) * (1 / ‖Th (PP (geo c) 0) x i - zp (↑n * sd (geo c))‖) - (1 + Lam (geo c)) * rg (ro c) (x i - zp ↑n)
    have := norm_sub_pos_iff.2 (N n i)
    --> this : 0 < ‖th (PP (geo c) 0) (x i) - zp (↑n * sd (geo c))‖
    rw [ccl, ← thn, ← pn, rg, mul_one_div, mul_one_div, Th]; gcongr; /-> ⊢ ‖th (PP (geo c) 0) (x i) - zp (↑n * sd (geo c))‖ ≤ √(‖th (PP (geo c) 0) (x i) - zp (↑n * sd (geo c))‖ ^ 2 + ro c ^ 2) -/ exact le_sqrt_of_sq_le (le_add_of_nonneg_right (sq_nonneg _))
  have C0 := C 0; have C1 := C 1
  --> C0 : ∑ i, ccl c 0 (rho (x i)) ((x i).ofLp 2) ≤ ∑ i, (Lam (geo c) * (1 / ‖Th (PP (geo c) 0) x i - zp (↑0 * sd (geo c))‖) - (1 + Lam (geo c)) * rg (ro c) (x i - zp ↑0))
  --> C1 : ∑ i, ccl c 1 (rho (x i)) ((x i).ofLp 2) ≤ ∑ i, (Lam (geo c) * (1 / ‖Th (PP (geo c) 0) x i - zp (↑1 * sd (geo c))‖) - (1 + Lam (geo c)) * rg (ro c) (x i - zp ↑1))
  simp only [U0, Wc, sum_add_distrib, sum_sub_distrib, ← mul_sum, Nat.cast_zero, Nat.cast_one, zero_mul, one_mul, sum_const, card_univ, Fintype.card_fin, nsmul_eq_mul] at C0 C1 ⊢
  --> C0 : ∑ x_1, ccl c 0 (rho (x x_1)) ((x x_1).ofLp 2) ≤ Lam (geo c) * ∑ i, 1 / ‖Th (PP (geo c) 0) x i - zp 0‖ - (1 + Lam (geo c)) * ∑ i, rg (ro c) (x i - zp 0)
  --> C1 : ∑ x_1, ccl c 1 (rho (x x_1)) ((x x_1).ofLp 2) ≤ Lam (geo c) * ∑ i, 1 / ‖Th (PP (geo c) 0) x i - zp (sd (geo c))‖ - (1 + Lam (geo c)) * ∑ i, rg (ro c) (x i - zp 1)
  --> ⊢ (long)
  linear_combination tt c*(O+h.vee x+8*C0+4*C1)
lemma cert {ψ φ} (S : St ψ) (T : Tg (geo c) ψ φ) : lb c ≤ (1+Lam (geo c))*Kin ψ-Lam (geo c)*Kin φ+tt c*((1+Lam (geo c))*Pot 1 ψ-Lam (geo c)*Pot (sd (geo c)) φ) := by
  obtain ⟨S', W, K⟩ := T
  --> S' : St φ
  --> W : ∀ (W : Cf → ℝ) (a : ℝ), HI (fun x => W x * φ x ^ 2) a → HI (fun x => W (Th (PP (geo c) 0) x) * ψ x ^ 2) a
  --> K : ∀ (i : Fin 12) (k : Fin 3), ∃ a, ∫ (x : Cf), Dv φ i k x ^ 2 ≤ a ∧ HI (fun x => 1 / (fun k z => ![sa (geo c) 0, sa (geo c) 0, bb (geo c) 0 z] k) k ((x i).ofLp k) ^ 2 * Dv ψ i k x ^ 2 + (fun k z => ![0, 0, bb2 (geo c) 0 z] k) k ((x i).ofLp k) / (2 * (fun k z => ![sa (geo c) 0, sa (geo c) 0, bb (geo c) 0 z] k) k ((x i).ofLp k) ^ 3) * ψ x ^ 2) a
  choose k lk K using K
  --> k : Fin 12 → Fin 3 → ℝ;  lk : ∀ (i : Fin 12) (k_1 : Fin 3), ∫ (x : Cf), Dv φ i k_1 x ^ 2 ≤ k i k_1
  --> K : ∀ (i : Fin 12) (k_1 : Fin 3), HI (fun x => 1 / … k_1 ((x i).ofLp k_1) ^ 2 * Dv ψ i k_1 x ^ 2 + … k_1 ((x i).ofLp k_1) / (2 * … k_1 ((x i).ofLp k_1) ^ 3) * ψ x ^ 2) (k i k_1)
  obtain ⟨a, la, A⟩ := h.many S
  --> a : ℝ;  la : -2 * (tr c 0 + 2 * tr c 1) ≤ a
  --> A : HI (fun x => ∑ i, frm c (x i) (ψ x) (Dv ψ i 0 x) (Dv ψ i 1 x) (Dv ψ i 2 x)) a
  obtain ⟨e, le, E⟩ := S.err 1 h.o
  --> e : ℝ;  le : e ≤ 96 * ro c * Kin ψ
  --> E : HI (fun x => (∑ i, (8 * (1 / ‖x i - zp 0‖ - rg (ro c) (x i - zp 0)) + 4 * (1 / ‖x i - zp 1‖ - rg (ro c) (x i - zp 1)))) * ψ x ^ 2) e
  have L := h.L; have t := h.t
  --> L : 0 ≤ Lam (geo c);  t : 0 < tt c
  have I := (HI.su fun i => ((((HI.su fun k => (S.i3 i k).hi).mul ((1+Lam (geo c))*(1/2-48*tt c*ro c))).sub ((HI.su (K i)).mul (Lam (geo c)/2)))).cg
    (g := fun x => frm c (x i) (ψ x) (Dv ψ i 0 x) (Dv ψ i 1 x) (Dv ψ i 2 x)-U0 c (rho (x i)) (x i 2)*ψ x^2) (fun x => by simp only [Fin.sum_univ_three, frm, cr, cZ, ck, qf]; dsimp; ring) rfl)
  --> I : HI (fun x => ∑ i, (frm c (x i) (ψ x) (Dv ψ i 0 x) (Dv ψ i 1 x) (Dv ψ i 2 x) - U0 c (rho (x i)) ((x i).ofLp 2) * ψ x ^ 2)) (∑ i, (((1 + Lam (geo c)) * (1 / 2 - 48 * tt c * ro c) * ∑ i_1, ∫ (x : Cf), Dv ψ i i_1 x ^ 2) - Lam (geo c) / 2 * ∑ i_1, k i i_1))
  have := ((A.sub I).add (S.one.mul (12*mu c-tt c*se c))).lea (((((S.pot 1).add E).mul (1+Lam (geo c))).sub ((W _ _ (S'.pot (sd (geo c)))).mul (Lam (geo c)))).mul (tt c)) (h.pw.mono fun x p => by
    --> x : Cf
    --> p : ∑ i, U0 c (rho (x i)) ((x i).ofLp 2) + 12 * mu c - tt c * se c ≤ tt c * ((1 + Lam (geo c)) * (Wc 1 x + ∑ i, (8 * (1 / ‖x i - zp 0‖ - rg (ro c) (x i - zp 0)) + 4 * (1 / ‖x i - zp 1‖ - rg (ro c) (x i - zp 1)))) - Lam (geo c) * Wc (sd (geo c)) (Th (PP (geo c) 0) x))
    --> ⊢ (long)
    rw [sum_sub_distrib, ← sum_mul]; linear_combination ψ x^2*p)
  --> this : a - ∑ i, (((1 + Lam (geo c)) * (1 / 2 - 48 * tt c * ro c) * ∑ i_1, ∫ (x : Cf), Dv ψ i i_1 x ^ 2) - Lam (geo c) / 2 * ∑ i_1, k i i_1) + (12 * mu c - tt c * se c) * 1 ≤ tt c * ((1 + Lam (geo c)) * (Pot 1 ψ + e) - Lam (geo c) * Pot (sd (geo c)) φ)
  rw [sum_sub_distrib, ← mul_sum, ← mul_sum] at this
  --> this : a - ((… * ∑ i, ∑ i_1, ∫ (x : Cf), Dv ψ i i_1 x ^ 2) - Lam (geo c) / 2 * ∑ i, ∑ i_1, k i i_1) + (12 * mu c - tt c * se c) * 1 ≤ …
  have lk := sum_le_sum fun i (_ : i ∈ univ) => sum_le_sum fun k (_ : k ∈ univ) => lk i k
  --> lk : ∑ i, ∑ i_1, ∫ (x : Cf), Dv φ i i_1 x ^ 2 ≤ ∑ i, ∑ i_1, k i i_1
  unfold Kin at *
  --> le : e ≤ 96 * ro c * (2⁻¹ * ∑ i, ∑ k, ∫ (x : Cf), Dv ψ i k x ^ 2)
  --> ⊢ lb c ≤ (1 + Lam (geo c)) * (2⁻¹ * ∑ i, ∑ k, ∫ (x : Cf), Dv ψ i k x ^ 2) - Lam (geo c) * (2⁻¹ * ∑ i, ∑ k, ∫ (x : Cf), Dv φ i k x ^ 2) + …
  linear_combination this+la+tt c*(1+Lam (geo c))*le+Lam (geo c)/2*lk+(h.F.2.2.2.2.1 c h.lt).2
end Ok
end
noncomputable section
open MeasureTheory Numerics Finset Real
set_option maxHeartbeats 1000000
set_option maxRecDepth 10000
def Ft (t : ℝ) := curve t+160*t
def Fm := sInf (Ft '' Set.Ioi 0)
section
variable (F : Facts)
include F
lemma Fcr {t} (p : 0 < t) : -13824+160*t ≤ Ft t := by
  obtain ⟨φ, S, _⟩ := upper F
  --> φ : Cf → ℝ;  S : St φ;  right✝ : Kin φ + Pot 0.375 φ < UB - 32 / 0.375 - 60
  exact add_le_add (S.low p fun f k => by linarith [k.crude t, (by positivity : 0 < 32/t)]) le_rfl
lemma Fml {t} (p : 0 < t) : Fm ≤ Ft t := csInf_le ⟨-13824, by rintro _ ⟨t, (p : 0 < t), rfl⟩; linarith [Fcr F p]⟩ ⟨t, p, rfl⟩
lemma Fmu : Fm ≤ UB := by
  obtain ⟨φ, S, l⟩ := upper F
  --> φ : Cf → ℝ;  S : St φ;  l : Kin φ + Pot 0.375 φ < UB - 32 / 0.375 - 60
  have p : (0:ℝ) < 0.375 := by norm_num
  have := Fml F p; unfold Ft at this; /-> this : Fm ≤ curve 0.375 + 160 * 0.375 -/ linarith [S.var p]
lemma Flo {t a} (p : 0 < t) (H : ∀ ψ, St ψ → a*t^2 ≤ Kin ψ+t*Pot 1 ψ+32*t+160*t^3) : a ≤ Ft t := by
  obtain ⟨φ, S, _⟩ := upper F
  --> φ : Cf → ℝ;  S : St φ;  right✝ : Kin φ + Pot 0.375 φ < UB - 32 / 0.375 - 60
  refine sub_le_iff_le_add.1 (S.low p fun f k => ?_)
  --> f : Cf → ℝ;  k : St f  ⊢ a - 160 * t ≤ Kin f + Pot t f + 32 / t
  obtain ⟨ψ, S, a, b⟩ := k.scale (inv_pos.2 p) t
  --> H : ∀ (ψ : Cf → ℝ), St ψ → a✝ * t ^ 2 ≤ Kin ψ + t * Pot 1 ψ + 32 * t + 160 * t ^ 3;  ψ : Cf → ℝ
  --> S : St ψ;  a : Kin ψ ≤ 1 / t⁻¹ ^ 2 * Kin f;  b : Pot (t⁻¹ * t) ψ = 1 / t⁻¹ * Pot t f
  --> ⊢ a✝ - 160 * t ≤ Kin f + Pot t f + 32 / t
  simp [p.ne'] at a b
  --> a : Kin ψ ≤ t ^ 2 * Kin f;  b : Pot 1 ψ = t * Pot t f
  refine le_of_mul_le_mul_left ?_ (pow_pos p 2)
  --> ⊢ t ^ 2 * (a✝ - 160 * t) ≤ t ^ 2 * (Kin f + Pot t f + 32 / t)
  have : t^2*(32/t) = 32*t := by field_simp
  linear_combination H ψ S+a+t*b-this
lemma Fup {t d ψ} (p : 0 < t) (q : 0 < d) (S : St ψ) : Fm*t^2 ≤ Kin ψ+t*Pot d ψ+32*t/d+160*d*t^3 := by
  obtain ⟨φ, S, a, b⟩ := S.scale p d
  --> φ : Cf → ℝ;  S : St φ;  a : Kin φ ≤ 1 / t ^ 2 * Kin ψ;  b : Pot (t * d) φ = 1 / t * Pot d ψ
  have := Fml F (mul_pos p q); unfold Ft at this
  --> this : Fm ≤ curve (t * d) + 160 * (t * d)
  have : Fm ≤ 1/t^2*Kin ψ+1/t*Pot d ψ+32/(t*d)+160*(t*d) := by linarith [S.var (mul_pos p q)]
  exact (mul_le_mul_of_nonneg_right this (sq_nonneg t)).trans_eq (by field_simp)
lemma okc (c) (l : c < 12) : Ok c := mkOk F (F.2.2.2.2.2.2.2.2.1.1 ▸ l)
lemma segm (c) (l : c < 11 ∧ c ≠ 1 ∧ c ≠ 3 ∧ c ≠ 5) : ∀ᶠ e in nhds (0:ℝ), ∀ t, Ft t ≤ Fm+e → tt c ≤ t → tt (c+1) ≤ t := by
  have h := okc F c (by omega); have L := h.L
  --> h : Ok c;  L : 0 ≤ Lam (geo c)
  obtain ⟨lt, s, e1, e2, e3, e4, e5, e6⟩ := (((F.2.2.2.2.2.2.2.2.2.2.1 c l.1).resolve_left l.2.1).resolve_left l.2.2.1).resolve_left l.2.2.2
  --> lt : tt c < tt (c + 1);  s : 0 ≤ seg c;  e1 : Lam (geo c) = Lam (geo (c + 1))
  --> e2 : sa (geo c) 0 = sa (geo (c + 1)) 0;  e3 : sd (geo c) = sd (geo (c + 1))
  --> e4 : so (geo c) 0 = so (geo (c + 1)) 0;  e5 : sl (geo c) 0 = sl (geo (c + 1)) 0
  --> e6 : ∀ k < nk, cf (geo c) 0 k = cf (geo (c + 1)) 0 k
  have E : Tg (geo c) = Tg (geo (c+1)) := by
    have e6 := fun k h => e6 k (mem_range.1 h)
    --> e6 : ∀ k ∈ range nk, cf (geo c) 0 k = cf (geo (c + 1)) 0 k
    unfold Tg PP mp bb bb2; simp +contextual only [e2, e4, e5, e6]
  filter_upwards [eventually_lt_nhds (by positivity : 0 < 0.00001/(1+Lam (geo c)))] with e he t ht a
  --> e : ℝ;  he : e < 1e-5 / (1 + Lam (geo c));  t : ℝ;  ht : Ft t ≤ Fm + e;  a : tt c ≤ t
  by_contra b
  --> b : ¬tt (c + 1) ≤ t  ⊢ False
  have p := h.t.trans_le a
  --> p : 0 < t
  refine absurd (Flo F (a := Fm+0.00001/(1+Lam (geo c))) p fun ψ S => ?_) (by linarith)
  --> ψ : Cf → ℝ;  S : St ψ
  --> ⊢ (Fm + 1e-5 / (1 + Lam (geo c))) * t ^ 2 ≤ Kin ψ + t * Pot 1 ψ + 32 * t + 160 * t ^ 3
  obtain ⟨φ, T⟩ := h.ext' S
  --> φ : Cf → ℝ;  T : Tg (geo c) ψ φ
  have c1 := h.cert S T
  --> c1 : lb c ≤ (1 + Lam (geo c)) * Kin ψ - Lam (geo c) * Kin φ + tt c * ((1 + Lam (geo c)) * Pot 1 ψ - Lam (geo c) * Pot (sd (geo c)) φ)
  have c2 := (okc F (c+1) (by omega)).cert S (E ▸ T)
  --> c2 : lb (c + 1) ≤ (1 + Lam (geo (c + 1))) * Kin ψ - Lam (geo (c + 1)) * Kin φ + tt (c + 1) * ((1 + Lam (geo (c + 1))) * Pot 1 ψ - Lam (geo (c + 1)) * Pot (sd (geo (c + 1))) φ)
  rw [← e1, ← e3] at c2
  --> c2 : lb (c + 1) ≤ (1 + Lam (geo c)) * Kin ψ - Lam (geo c) * Kin φ + tt (c + 1) * ((1 + Lam (geo c)) * Pot 1 ψ - Lam (geo c) * Pot (sd (geo c)) φ)
  obtain ⟨u, ⟨u0, u1⟩, hu⟩ : t ∈ (fun u : ℝ => (1-u)*tt c+u*tt (c+1)) '' Set.Icc 0 1 := intermediate_value_Icc zero_le_one (by fun_prop) (by simp [a, (not_le.1 b).le])
  have u1 := sub_nonneg.2 u1
  --> u1 : 0 ≤ 1 - u
  simp only [seg, le_min_iff, bern, al, bt] at s
  have k := Fup F p h.d T.1
  --> k : Fm * t ^ 2 ≤ Kin φ + t * Pot (sd (geo c)) φ + 32 * t / sd (geo c) + 160 * sd (geo c) * t ^ 3
  refine le_of_mul_le_mul_left ?_ (by positivity : 0 < 1+Lam (geo c))
  --> ⊢ (1 + Lam (geo c)) * ((Fm + 1e-5 / (1 + Lam (geo c))) * t ^ 2) ≤ (1 + Lam (geo c)) * (Kin ψ + t * Pot 1 ψ + 32 * t + 160 * t ^ 3)
  rw [← mul_assoc, mul_add, mul_div_cancel₀ _ (by positivity)]
  --> ⊢ ((1 + Lam (geo c)) * Fm + 1e-5) * t ^ 2 ≤ (1 + Lam (geo c)) * (Kin ψ + t * Pot 1 ψ + 32 * t + 160 * t ^ 3)
  have m := mul_le_mul_of_nonneg_left (Fmu F) (sq_nonneg t)
  --> m : t ^ 2 * Fm ≤ t ^ 2 * UB
  dsimp only at hu; subst hu
  --> ht : Ft ((1 - u) * tt c + u * tt (c + 1)) ≤ Fm + e;  a : tt c ≤ (1 - u) * tt c + u * tt (c + 1)
  --> b : ¬tt (c + 1) ≤ (1 - u) * tt c + u * tt (c + 1);  p : 0 < (1 - u) * tt c + u * tt (c + 1)
  --> k : Fm * ((1 - u) * tt c + u * tt (c + 1)) ^ 2 ≤ Kin φ + ((1 - u) * tt c + u * tt (c + 1)) * Pot (sd (geo c)) φ + 32 * ((1 - u) * tt c + u * tt (c + 1)) / sd (geo c) + 160 * sd (geo c) * ((1 - u) * tt c + u * tt (c + 1)) ^ 3
  --> m : ((1 - u) * tt c + u * tt (c + 1)) ^ 2 * Fm ≤ ((1 - u) * tt c + u * tt (c + 1)) ^ 2 * UB
  --> ⊢ ((1 + Lam (geo c)) * Fm + 1e-5) * ((1 - u) * tt c + u * tt (c + 1)) ^ 2 ≤ (1 + Lam (geo c)) * (Kin ψ + ((1 - u) * tt c + u * tt (c + 1)) * Pot 1 ψ + 32 * ((1 - u) * tt c + u * tt (c + 1)) + 160 * ((1 - u) * tt c + u * tt (c + 1)) ^ 3)
  linear_combination m+Lam (geo c)*k+(1-u)*c1+u*c2+(1-u)^3*s.1.1+3*(1-u)^2*u*s.1.2+3*(1-u)*u^2*s.2.1+u^3*s.2.2
end
lemma Fin' (F : Facts) : tt 3 ≤ quantity ∧ quantity ≤ tt 4 := by
  obtain ⟨⟨_, L0, t0, U, l0, t9⟩, ⟨e1, e2, _⟩, _⟩ := F.2.2.2.2.2.2.2.2
  --> left✝ : nc = 12;  L0 : Lam (geo 0) = 0;  t0 : tt 0 ≤ 0.15;  U : UB ≤ 2;  l0 : -31 * tt 0 ≤ lb 0
  --> t9 : 90 ≤ tt 11
  --> right✝¹ : (∀ c < 11, c = 1 ∨ c = 3 ∨ c = 5 ∨ tt c < tt (c + 1) ∧ 0 ≤ seg c ∧ Lam (geo c) = Lam (geo (c + 1)) ∧ sa (geo c) 0 = sa (geo (c + 1)) 0 ∧ sd (geo c) = sd (geo (c + 1)) ∧ so (geo c) 0 = so (geo (c + 1)) 0 ∧ sl (geo c) 0 = sl (geo (c + 1)) 0 ∧ ∀ k < nk, cf (geo c) 0 k = cf (geo (c + 1)) 0 k) ∧ True
  --> e1 : tt 1 = tt 2;  e2 : tt 5 = tt 6;  right✝ : 0.32015309 ≤ tt 3 ∧ tt 4 ≤ 0.45953341
  have m := Fmu F
  --> m : Fm ≤ UB
  have : ∀ᶠ e in nhds (0:ℝ), ∀ t > 0, Ft t ≤ Fm+e → tt 3 ≤ t ∧ t ≤ tt 4 := by
    have S := segm F
    --> S : ∀ (c : ℕ), c < 11 ∧ c ≠ 1 ∧ c ≠ 3 ∧ c ≠ 5 → ∀ᶠ (e : ℝ) in nhds 0, ∀ (t : ℝ), Ft t ≤ Fm + e → tt c ≤ t → tt (c + 1) ≤ t
    filter_upwards [eventually_lt_nhds one_pos, S 0 (by decide), S 2 (by decide), S 4 (by decide), S 6 (by decide), S 7 (by decide), S 8 (by decide), S 9 (by decide), S 10 (by decide)] with e he s0 s2 s4 s6 s7 s8 s9 s10 t p H
    --> e : ℝ;  he : e < 1;  s0 : ∀ (t : ℝ), Ft t ≤ Fm + e → tt 0 ≤ t → tt (0 + 1) ≤ t
    --> s2 : ∀ (t : ℝ), Ft t ≤ Fm + e → tt 2 ≤ t → tt (2 + 1) ≤ t
    --> s4 : ∀ (t : ℝ), Ft t ≤ Fm + e → tt 4 ≤ t → tt (4 + 1) ≤ t
    --> s6 : ∀ (t : ℝ), Ft t ≤ Fm + e → tt 6 ≤ t → tt (6 + 1) ≤ t
    --> s7 : ∀ (t : ℝ), Ft t ≤ Fm + e → tt 7 ≤ t → tt (7 + 1) ≤ t
    --> s8 : ∀ (t : ℝ), Ft t ≤ Fm + e → tt 8 ≤ t → tt (8 + 1) ≤ t
    --> s9 : ∀ (t : ℝ), Ft t ≤ Fm + e → tt 9 ≤ t → tt (9 + 1) ≤ t
    --> s10 : ∀ (t : ℝ), Ft t ≤ Fm + e → tt 10 ≤ t → tt (10 + 1) ≤ t;  t : ℝ;  p : t > 0;  H : Ft t ≤ Fm + e
    constructor
    --> ⊢ tt 3 ≤ t
    · refine s2 t H (e1 ▸ s0 t H ?_)
      --> ⊢ tt 0 ≤ t
      by_contra n; rw [not_le] at n
      --> n : t < tt 0  ⊢ False
      have h := okc F 0 (by norm_num)
      --> h : Ok 0
      refine absurd (Flo F (a := 3) p fun ψ S => ?_) (by linarith)
      --> ψ : Cf → ℝ;  S : St ψ  ⊢ 3 * t ^ 2 ≤ Kin ψ + t * Pot 1 ψ + 32 * t + 160 * t ^ 3
      obtain ⟨φ, T⟩ := h.ext' S
      --> φ : Cf → ℝ;  T : Tg (geo 0) ψ φ
      have c := h.cert S T; rw [L0] at c
      --> c : lb 0 ≤ (1 + 0) * Kin ψ - 0 * Kin φ + tt 0 * ((1 + 0) * Pot 1 ψ - 0 * Pot (sd (geo 0)) φ)
      have := Kin0 ψ
      --> this : 0 ≤ Kin ψ
      have : -31*t ≤ Kin ψ+t*Pot 1 ψ := le_of_mul_le_mul_left (by linear_combination t*(c+l0)+Kin ψ*n.le) h.t
      nlinarith [pow_pos p 3]
    --> ⊢ t ≤ tt 4
    · by_contra n
      --> n : ¬t ≤ tt 4  ⊢ False
      have : tt 11 ≤ t := s10 t H (s9 t H (s8 t H (s7 t H (s6 t H (e2 ▸ s4 t H (not_le.1 n).le)))))
      linarith [Fcr F p]
  obtain ⟨e, p, H⟩ := this.exists_gt
  --> e : ℝ;  p : 0 < e;  H : ∀ t > 0, Ft t ≤ Fm + e → tt 3 ≤ t ∧ t ≤ tt 4
  let A := {a : ℝ | ∃ ε > 0, ∀ t ∈ Set.Ioi (0:ℝ), Ft t ≤ Fm+ε → a ≤ t}
  have a : tt 3 ∈ A := ⟨e, p, fun t q l => (H t q l).1⟩
  have b : ∀ a ∈ A, a ≤ tt 4 := by
    rintro a ⟨d, q, K⟩
    --> a d : ℝ;  q : d > 0;  K : ∀ t ∈ Set.Ioi 0, Ft t ≤ Fm + d → a ≤ t
    obtain ⟨_, ⟨t, r, rfl⟩, l⟩ := exists_lt_of_csInf_lt (s := Ft '' Set.Ioi 0) (Set.nonempty_Ioi.image _) (lt_add_of_pos_right Fm (lt_min p q))
    --> t : ℝ;  r : t ∈ Set.Ioi 0;  l : Ft t < Fm + min e d
    exact (K t r (by linarith [min_le_right e d])).trans (H t r (by linarith [min_le_left e d])).2
  exact ⟨le_csSup ⟨_, b⟩ a, csSup_le ⟨_, a⟩ b⟩
end
theorem main : Facts → Claim (0.32015309) ∧ ¬Claim (0.45953342) := fun F => by
  --> ⊢ Claim 0.32015309 ∧ ¬Claim 0.45953342
  obtain ⟨a, b⟩ := Fin' F
  --> a : Numerics.tt 3 ≤ quantity;  b : quantity ≤ Numerics.tt 4
  obtain ⟨_, _, c, d⟩ := F.2.2.2.2.2.2.2.2.2.1
  --> left✝¹ : Numerics.tt 1 = Numerics.tt 2;  left✝ : Numerics.tt 5 = Numerics.tt 6
  --> c : 0.32015309 ≤ Numerics.tt 3;  d : Numerics.tt 4 ≤ 0.45953341
  unfold Claim
  --> ⊢ 0.32015309 ≤ quantity ∧ ¬0.45953342 ≤ quantity
  exact ⟨by linarith, by linarith⟩
```
